# NH⁵⁺: excitation energy: bounds proved in Lean

## Problem

I want rigorous lower and upper bounds on an excitation energy, in hartree, of NH⁵⁺ with its nuclei 1.4 bohr apart. It is the lowest energy among states with the symmetry ²Σ⁻ (total spin 1/2, orbital angular momentum 0 about the axis, odd under reflection in a plane that contains the axis), minus the lowest among states with the symmetry ²Σ⁺ (total spin 1/2, orbital angular momentum 0 about the axis, even under reflection in a plane that contains the axis). The Hamiltonian is the nonrelativistic Coulomb one, with fixed point nuclei, and the energy includes their repulsion. The Lean file below gives their positions in bohr.

## Result

The exact value is between 8.6398 and 35.779. The bounds differ by 76% of the upper one.

## The claim in Lean 4

```lean
import Mathlib

open MeasureTheory

abbrev Space := EuclideanSpace ℝ (Fin 3)

/-- `N` quantum particles: their masses, their potential energy, and a condition on their wave function. -/
structure Particles (N : ℕ) where
  mass : Fin N → ℝ
  potential : (Fin N → Space) → ℝ
  Allowed : ((Fin N → Space) → ℝ) → Prop

def Particles.IsState {N : ℕ} (S : Particles N) (ψ : (Fin N → Space) → ℝ) : Prop :=
  ContDiff ℝ (⊤ : ℕ∞) ψ ∧ HasCompactSupport ψ ∧ S.Allowed ψ ∧ ∫ x, ψ x ^ 2 = 1

noncomputable def kinetic {N : ℕ} (mass : Fin N → ℝ) (ψ : (Fin N → Space) → ℝ)
    (x : Fin N → Space) : ℝ :=
  ∑ i, ∑ k, fderiv ℝ ψ x (Pi.single i (EuclideanSpace.single k 1)) ^ 2 / (2 * mass i)

noncomputable def Particles.energy {N : ℕ} (S : Particles N) (ψ : (Fin N → Space) → ℝ) : ℝ :=
  ∫ x, (kinetic S.mass ψ x + S.potential x * ψ x ^ 2)

noncomputable def Particles.groundEnergy {N : ℕ} (S : Particles N) : ℝ :=
  sInf (S.energy '' {ψ | S.IsState ψ})

/-- The Pauli principle for electrons, of which the first `up` have spin up and the rest spin down. -/
def Pauli {N : ℕ} (up : ℕ) (ψ : (Fin N → Space) → ℝ) : Prop :=
  ∀ i j : Fin N, i ≠ j → (i.val < up ↔ j.val < up) → ∀ x, ψ (x ∘ Equiv.swap i j) = -ψ x

/-- The Coulomb energy of electrons at `x`, among nuclei given as (charge, position). -/
noncomputable def coulomb {N : ℕ} (nuclei : List (ℝ × Space)) (x : Fin N → Space) : ℝ :=
  ∑ i, ((∑ j ∈ Finset.Iio i, 1 / ‖x i - x j‖) - (nuclei.map fun n => n.1 / ‖x i - n.2‖).sum)

/-- The Coulomb repulsion of the nuclei, with each pair counted once. -/
noncomputable def nuclearRepulsion : List (ℝ × Space) → ℝ
  | [] => 0
  | n :: rest => (rest.map fun m => n.1 * m.1 / ‖n.2 - m.2‖).sum + nuclearRepulsion rest

/-- `N` electrons, `up` of them with spin up, among fixed nuclei. -/
noncomputable def molecule (N up : ℕ) (nuclei : List (ℝ × Space)) : Particles N where
  mass _ := 1
  potential x := coulomb nuclei x + nuclearRepulsion nuclei
  Allowed := Pauli up

/-- The same particles, with a further condition on their wave function. -/
def Particles.restrict {N : ℕ} (S : Particles N) (P : ((Fin N → Space) → ℝ) → Prop) : Particles N :=
  { S with Allowed := fun ψ => S.Allowed ψ ∧ P ψ }

/-- The same particles, with `V` added to their potential energy. -/
def Particles.perturb {N : ℕ} (S : Particles N) (V : (Fin N → Space) → ℝ) : Particles N :=
  { S with potential := fun x => S.potential x + V x }

/-- The energy levels, by the min-max principle. They are counted from 0, with multiplicity. -/
noncomputable def Particles.level {N : ℕ} (S : Particles N) (k : ℕ) : ℝ :=
  sInf {E | ∃ ψ : Fin (k + 1) → (Fin N → Space) → ℝ, ∀ c : Fin (k + 1) → ℝ, ∑ a, c a ^ 2 = 1 →
    S.IsState (∑ a, c a • ψ a) ∧ S.energy (∑ a, c a • ψ a) ≤ E}

noncomputable def mean {N : ℕ} (f ψ : (Fin N → Space) → ℝ) : ℝ :=
  ∫ x, f x * ψ x ^ 2

/-- The value of `A` in the ground state, or its least value if there are several: the lower limit of
`A ψ` as the energy of `ψ` tends to the lowest. -/
noncomputable def Particles.groundValue {N : ℕ} (S : Particles N) (A : ((Fin N → Space) → ℝ) → ℝ) : ℝ :=
  sSup {a | ∃ ε > 0, ∀ ψ, S.IsState ψ → S.energy ψ ≤ S.groundEnergy + ε → a ≤ A ψ}

/-- Fock's condition that the spin can't be raised. With `Pauli up`, it makes the total spin exactly `up - N / 2`. -/
def PureSpin {N : ℕ} (up : ℕ) (ψ : (Fin N → Space) → ℝ) : Prop :=
  ∀ j : Fin N, up ≤ j.val → ∀ x, ψ x = ∑ i : Fin N with i.val < up, ψ (x ∘ Equiv.swap i j)

/-- Applying `g` to all the positions at once multiplies `ψ` by `s`. -/
def HasSign {N : ℕ} (g : Space → Space) (s : ℝ) (ψ : (Fin N → Space) → ℝ) : Prop :=
  ∀ x, ψ (g ∘ x) = s * ψ x

noncomputable def rotateAboutZ (θ : ℝ) (r : Space) : Space :=
  !₂[Real.cos θ * r 0 - Real.sin θ * r 1, Real.sin θ * r 0 + Real.cos θ * r 1, r 2]

/-- `ψ` combines only the total orbital angular momenta `m` and `-m` about the z axis. -/
def HasAxialMomentum {N : ℕ} (m : ℕ) (ψ : (Fin N → Space) → ℝ) : Prop :=
  ∀ θ x, ψ (rotateAboutZ θ ∘ x) + ψ (rotateAboutZ (-θ) ∘ x) = 2 * Real.cos (m * θ) * ψ x

noncomputable def nuclei : List (ℝ × Space) :=
  [(7, !₂[0, 0, -0.175]), (1, !₂[0, 0, 1.225])]

noncomputable def reference : Particles 3 :=
  (molecule 3 2 nuclei).restrict fun ψ =>
    PureSpin 2 ψ ∧
    HasAxialMomentum 0 ψ ∧
    HasSign (fun r => !₂[r 0, -r 1, r 2]) 1 ψ

noncomputable def states : Particles 3 :=
  (molecule 3 2 nuclei).restrict fun ψ =>
    PureSpin 2 ψ ∧
    HasAxialMomentum 0 ψ ∧
    HasSign (fun r => !₂[r 0, -r 1, r 2]) (-1) ψ

noncomputable def quantity : ℝ :=
  states.groundEnergy - reference.groundEnergy

def Claim (bound : ℝ) : Prop :=
  bound ≤ quantity
```

## Numerical facts

These assertions were checked in ball arithmetic. The proof assumes them, as the proposition `Facts` about exact real numbers, with their definitions in the namespace `Numerics`. A body of `...` stands for an array in the certificate.

```python
def ex(w: Nat, m: Nat, i: Nat) -> Real: ...
def amp(w: Nat, m: Nat) -> Real: ...
def size() -> Nat: ...
def slot(j: Nat, i: Nat) -> Nat:
    return 2 if i + j % 2 == 1 else (1 - j // 2 % 2 if i == 2 else j // 2 % 2)
def aa(w: Nat, t: Nat, i: Nat) -> Real:
    return abs(ex(w, t // 8, slot(t % 8, i))) + 0.01
def nn(w: Nat, t: Nat, i: Nat, k: Nat) -> Nat:
    return 1 if w == 1 and k < 2 and slot(t % 8, i) == 1 + (k + t % 8 // 4) % 2 else 0
def cc(w: Nat, t: Nat) -> Real:
    return amp(w, t // 8) * (-1) ** (t % 8 + w * (t % 8 // 4))
def pp(w: Nat, t: Nat, u: Nat, i: Nat) -> Real:
    return aa(w, t, i) + aa(w, u, i)
def mm(w: Nat, t: Nat, u: Nat, i: Nat, k: Nat) -> Nat:
    return nn(w, t, i, k) + nn(w, u, i, k)
def mo(n: Nat, p: Real) -> Real:
    return 1 if n == 0 else (1 / (2 * p) if n == 2 else (3 / (4 * p ** 2) if n == 4 else 0))
def zz(p: Real) -> Real:
    return sqrt(pi / p)
def ov(w: Nat, t: Nat, u: Nat, i: Nat, k: Nat, d: Nat) -> Real:
    return prod(zz(pp(w,t,u,j)) * mo(d if j == i and l == k else mm(w,t,u,j,l), pp(w,t,u,j)) for l in range(3) for j in range(3))
def md(n: Nat, p: Real) -> Real:
    return -1 / (2 * p ** 2) if n == 2 else 0
def cf(a: Nat, b: Nat, p: Real, q: Real, e: Real, k: Nat) -> Real:
    return mo(a,p) * mo(b,q) if k == 0 else ((e / (2*p*q) if a == 1 and b == 1 else md(a,p) * mo(b,q) + e**2 * mo(a,p) * md(b,q)) if k == 1 else 3 * e**2 * md(a,p) * md(b,q))
def cg(w: Nat, t: Nat, u: Nat, i: Nat, j: Nat, l: Nat, e: Real, k: Nat, d: Nat) -> Real:
    return zz(pp(w,t,u,i)) * zz(pp(w,t,u,j)) * zz(pp(w,t,u,l)) * mo(mm(w,t,u,l,k), pp(w,t,u,l)) * cf(mm(w,t,u,i,k), mm(w,t,u,j,k), pp(w,t,u,i), pp(w,t,u,j), e, d)
def ti(s: Real, k: Nat) -> Real:
    return (1 / sqrt(s)) ** (2*k+1) / (2*real(k)+1)
def cou(w: Nat, i: Nat, j: Nat, l: Nat, e: Real) -> Real:
    return 2 / sqrt(pi) * sum(cc(w,t) * cc(w,u) * sum(cg(w,t,u,i,j,l,e,0,a) * sum(cg(w,t,u,i,j,l,e,1,b) * sum(cg(w,t,u,i,j,l,e,2,c) * ti(1 / pp(w,t,u,i) + e**2 / pp(w,t,u,j), a+b+c) for c in range(3)) for b in range(3)) for a in range(3)) for t in range(8*size()) for u in range(8*size()))
def mom(w: Nat, i: Nat, k: Nat, d: Nat) -> Real:
    return sum(cc(w,t) * cc(w,u) * ov(w,t,u,i,k,mm(w,t,u,i,k)+d) for t in range(8*size()) for u in range(8*size()))
def dc(w: Nat, t: Nat, i: Nat, k: Nat, s: Nat) -> Real:
    return cc(w,t) * (real(nn(w,t,i,k)) if s == 0 else -2 * aa(w,t,i))
def kin(w: Nat, i: Nat, k: Nat) -> Real:
    return sum(dc(w,t,i,k,a) * dc(w,u,i,k,b) * ov(w,t,u,i,k,(nn(w,t,i,k)+2*a-1)+(nn(w,u,i,k)+2*b-1)) for t in range(8*size()) for u in range(8*size()) for a in range(2) for b in range(2))
def hh(w: Nat, i: Nat, j: Nat, l: Nat) -> Real:
    return (kin(w,i,0)+kin(w,i,1)+kin(w,i,2))/2 - 7*cou(w,i,j,l,0) + cou(w,i,j,l,1) - mom(w,0,0,0) + 4/27*(mom(w,i,0,2)+mom(w,i,1,2)+mom(w,i,2,2)-2.8*mom(w,i,2,1)+1.96*mom(w,0,0,0))
def ray(w: Nat) -> Real:
    return (hh(w,0,1,2)+hh(w,1,2,0)+hh(w,2,0,1)) / mom(w,0,0,0)
assert 0 < mom(0,0,0,0)
assert 0 < mom(1,0,0,0)
assert show(ray(0)) <= -50.1774
assert show(ray(1)) <= -34.2441
```

The certificate's arrays, by value or by size: ex: 2 × 75 × 3; amp: 2 × 75; size = 75.

The calls to `show` printed:

```text
[-50.17740666194371532369794 +/- 1.06e-24]
[-34.24413139246635082448882 +/- 8.06e-25]
```

## Proof

Comments that start with `-->` or `/->` are Lean's own output: what is new in the first goal and its hypotheses before the next tactic, apart from very long entries. In them, … is a subterm that hasn't changed since that goal or hypothesis was last shown.

```lean
noncomputable section
open MeasureTheory Real Filter Topology
abbrev X := Fin 3 → Space
def ev (i k : Fin 3) : X := Pi.single i (EuclideanSpace.single k 1)
def dd (f : X → ℝ) (i k : Fin 3) (x : X) := fderiv ℝ f x (ev i k)
structure CC (f : X → ℝ) : Prop where
  c : Continuous f
  s : HasCompactSupport f
structure TT (f : X → ℝ) : Prop where
  c : ContDiff ℝ 1 f
  s : HasCompactSupport f
variable {f g : X → ℝ}
lemma CC.i (h : CC f) : Integrable f := h.c.integrable_of_hasCompactSupport h.s
lemma CC.mul (h : CC f) (k : Continuous g) : CC fun x => f x*g x := ⟨h.c.mul k,h.s.mul_right⟩
lemma CC.sq (h : CC f) : CC fun x => f x^2 := by simpa only [pow_two] using h.mul h.c
lemma TT.cc (h : TT f) : CC f := ⟨h.c.continuous,h.s⟩
lemma TT.df (h : TT f) : Differentiable ℝ f := h.c.differentiable (by simp)
lemma TT.d (h : TT f) (i k) : CC (dd f i k) :=
  ⟨(h.c.continuous_fderiv (by simp)).clm_apply continuous_const,h.s.fderiv_apply ℝ _⟩
lemma lineD (h : Differentiable ℝ f) (x i k) (t : ℝ) : HasDerivAt (fun t : ℝ => f (x+t•ev i k)) (dd f i k (x+t•ev i k)) t := by
  have := ((hasDerivAt_id' t).smul_const (ev i k)).const_add x
  --> this : HasDerivAt (fun x_1 => x + x_1 • ev i k) (1 • ev i k) t
  rw [one_smul] at this
  --> this : HasDerivAt (fun x_1 => x + x_1 • ev i k) (ev i k) t
  exact (h _).hasFDerivAt.comp_hasDerivAt t this
lemma CC.coul (h : CC f) (i : Fin 3) (c : Space) : Integrable fun x => f x/‖x i-c‖ := by
  suffices H : ∀ f, CC f → Integrable fun x : X => f x/‖x i‖ by
    --> H : ∀ (f : X → ℝ), CC f → Integrable (fun x => f x / ‖x i‖) volume
    have := (H (fun x => f (x+fun _ => c)) ⟨h.c.comp (by fun_prop),by have := h.s.comp_homeomorph (Homeomorph.addRight (fun _ => c : X)); exact this⟩).comp_sub_right (fun _ => c)
    --> this : Integrable (fun t => f ((t - fun x => c) + fun x => c) / ‖(t - fun x => c) i‖) volume
    simpa using this
  intro f h
  --> h✝ : CC f✝
  obtain ⟨R,-,hR⟩ := h.s.isBounded.exists_pos_norm_lt
  --> R : ℝ;  hR : ∀ x ∈ tsupport f, ‖x‖ < R
  obtain ⟨C,hC⟩ := h.c.bounded_above_of_compact_support h.s
  --> C : ℝ;  hC : ∀ (x : X), ‖f x‖ ≤ C
  have a (j : Fin 3) : Integrable ((Metric.ball (0:Space) R).indicator fun y => if j=i then ‖y‖⁻¹ else 1) := by
    rw [integrable_indicator_iff measurableSet_ball]
    --> ⊢ IntegrableOn (fun y => if j = i then ‖y‖⁻¹ else 1) (Metric.ball 0 R) volume
    by_cases e : j=i <;> simp only [e,if_true,if_false]
    --> e : j = i  ⊢ IntegrableOn (fun y => ‖y‖⁻¹) (Metric.ball 0 R) volume
    · apply integrableOn_ball_of_norm_le_rpow (C:=1) (α:=1)
      --> ⊢ 1 < ↑(Module.finrank ℝ Space)
      all_goals first | exact measurable_norm.inv.aestronglyMeasurable | simp [rpow_neg_one]
    --> e : ¬j = i  ⊢ IntegrableOn (fun y => 1) (Metric.ball 0 R) volume
    · exact integrableOn_const measure_ball_lt_top.ne
  refine ((Integrable.fintype_prod a).bdd_mul h.c.aestronglyMeasurable (ae_of_all _ hC)).congr (ae_of_all _ fun x => ?_)
  --> x : Fin 3 → Space
  --> ⊢ (fun x => f x * ∏ i_1, (Metric.ball 0 R).indicator (fun y => if i_1 = i then ‖y‖⁻¹ else 1) (x i_1)) x = (fun x => f x / ‖x i‖) x
  by_cases e : f x=0
  --> e : f x = 0
  · simp [e]
  --> e : ¬f x = 0
  have : ∀ j, ‖x j‖<R := fun j => (norm_le_pi_norm x j).trans_lt (hR x (subset_tsupport _ e))
  simp [Set.indicator,this,div_eq_mul_inv]
def ZI (f : X → ℝ) := Integrable f ∧ ∫ x, f x=0
lemma ZI.add (a : ZI f) (b : ZI g) : ZI fun x => f x+g x := ⟨a.1.add b.1,by rw [integral_add a.1 b.1,a.2,b.2,add_zero]⟩
lemma ZI.cg (a : ZI f) (b : ∀ᵐ x, f x=g x) : ZI g := ⟨a.1.congr b,(integral_congr_ae b).symm.trans a.2⟩
lemma ibp (v : X) (a : Integrable f) (b : Integrable g) (m : Measurable g)
    (h : ∀ᵐ x, Continuous (fun t : ℝ => f (x+t•v)) ∧ ∃ s, ∀ t ≠ s, HasDerivAt (fun t : ℝ => f (x+t•v)) (g (x+t•v)) t) : ZI g := by
  have I : Integrable (Function.uncurry fun (t:ℝ) x => g (x+t•v)) ((volume.restrict (Set.Ioc 0 1)).prod volume) := by
    refine (integrable_prod_iff (Measurable.aestronglyMeasurable (by fun_prop))).2 ⟨ae_of_all _ fun t => b.comp_add_right (t•v),?_⟩
    --> ⊢ Integrable (fun x => ∫ (y : X), ‖Function.uncurry (fun t x => g (x + t • v)) (x, y)‖) (volume.restrict (Set.Ioc 0 1))
    simp only [Function.uncurry,integral_add_right_eq_self (fun x => ‖g x‖)]
    --> ⊢ Integrable (fun x => ∫ (x : X), ‖g x‖ ∂volume) (volume.restrict (Set.Ioc 0 1))
    exact integrable_const _
  have e := integral_integral_swap I
  --> e : ∫ (x : ℝ) in Set.Ioc 0 1, ∫ (y : X), g (y + x • v) = ∫ (y : X), ∫ (x : ℝ) in Set.Ioc 0 1, g (y + x • v)
  simp [integral_add_right_eq_self g] at e
  --> e : ∫ (x : X), g x ∂volume = ∫ (y : X), ∫ (x : ℝ) in Set.Ioc 0 1, g (y + x • v)
  refine ⟨b,?_⟩
  --> ⊢ ∫ (x : X), g x = 0
  rw [e,integral_congr_ae (g:=fun x => f (x+v)-f x),integral_sub (a.comp_add_right _) a,integral_add_right_eq_self,sub_self]
  --> ⊢ (fun y => ∫ (x : ℝ) in Set.Ioc 0 1, g (y + x • v)) =ᵐ[volume] fun x => f (x + v) - f x
  filter_upwards [h,I.prod_left_ae] with x ⟨c,s,d⟩ j
  --> x : X;  c : Continuous fun t => f (x + t • v);  s : ℝ
  --> d : ∀ (t : ℝ), t ≠ s → HasDerivAt (fun t => f (x + t • v)) (g (x + t • v)) t
  --> j : Integrable (fun x_1 => Function.uncurry (fun t x => g (x + t • v)) (x_1, x)) (volume.restrict (Set.Ioc 0 1))
  --> ⊢ ∫ (x_1 : ℝ) in Set.Ioc 0 1, g (x + x_1 • v) = f (x + v) - f x
  rw [←intervalIntegral.integral_of_le zero_le_one,integral_eq_of_hasDerivAt_off_countable_of_le _ _ zero_le_one (Set.countable_singleton s) c.continuousOn (fun t h => d t h.2) ((intervalIntegrable_iff_integrableOn_Ioc_of_le zero_le_one).2 j)]
  --> ⊢ f (x + 1 • v) - f (x + 0 • v) = f (x + v) - f x
  simp
lemma aeL (l : X →L[ℝ] ℝ) (v) (h : l v≠0) : ∀ᵐ x, l x≠0 := by
  have := Measure.addHaar_submodule volume (LinearMap.ker l.toLinearMap) (fun e => h (Submodule.eq_top_iff'.1 e v))
  --> this : volume ↑(↑l).ker = 0
  exact measure_eq_zero_iff_ae_notMem.1 this
def co (i k : Fin 3) : X →L[ℝ] ℝ := (EuclideanSpace.proj k).comp (ContinuousLinearMap.proj (φ:=fun _ => Space) i)
@[simp] lemma co_ap (i k x) : co i k x=x i k := rfl
lemma ae0 (i k : Fin 3) : ∀ᵐ x : X, x i k≠0 := aeL (co i k) (ev i k) (by simp [ev])
def ax (z : ℝ) : Space := !₂[0,0,z]
lemma nsq (y : Space) : ‖y‖^2=y 0^2+y 1^2+y 2^2 := by simp [EuclideanSpace.norm_sq_eq,Fin.sum_univ_three]
def un (z : ℝ) (i k : Fin 3) (x : X) := (x i-ax z) k/‖x i-ax z‖
lemma aeU (z i) : ∀ᵐ x : X, 0<‖x i-ax z‖ ∧ un z i 0 x^2+un z i 1 x^2+un z i 2 x^2=1 := by
  filter_upwards [ae0 i 0] with x h
  --> x : X;  h : (x i).ofLp 0 ≠ 0
  have : 0<‖x i-ax z‖ := norm_sub_pos_iff.2 fun e => h (by simp [e,ax])
  refine ⟨this,?_⟩
  --> ⊢ un z i 0 x ^ 2 + un z i 1 x ^ 2 + un z i 2 x ^ 2 = 1
  unfold un; field_simp; /-> ⊢ (x i - ax z).ofLp 0 ^ 2 + (x i - ax z).ofLp 1 ^ 2 + (x i - ax z).ofLp 2 ^ 2 = ‖x i - ax z‖ ^ 2 -/ rw [nsq]
lemma mulU (h : Integrable f) (z i k) : Integrable fun x => f x*un z i k x := by
  refine h.mul_bdd (c:=1) (Measurable.aestronglyMeasurable (by unfold un; fun_prop)) (ae_of_all _ fun x => ?_)
  --> x : X  ⊢ ‖un z i k x‖ ≤ 1
  rw [un,norm_div,norm_norm]
  --> ⊢ ‖(x i - ax z).ofLp k‖ / ‖x i - ax z‖ ≤ 1
  exact div_le_one_of_le₀ (PiLp.norm_apply_le _ _) (norm_nonneg _)
def Fld (f : X → ℝ) (i : Fin 3) (F : Fin 3 → X → ℝ) (d : X → ℝ) := ZI fun x => (∑ k, 2*f x*dd f i k x*F k x)+d x*f x^2
lemma Fld.pl {i F G d e} (a : Fld f i F d) (b : Fld f i G e) : Fld f i (fun k x => F k x+G k x) fun x => d x+e x :=
  (ZI.add a b).cg (ae_of_all _ fun x => by simp only [Fin.sum_univ_three]; /-> ⊢ 2 * f x * dd f i 0 x * F 0 x + 2 * f x * dd f i 1 x * F 1 x + 2 * f x * dd f i 2 x * F 2 x + d x * f x ^ 2 + (2 * f x * dd f i 0 x * G 0 x + 2 * f x * dd f i 1 x * G 1 x + 2 * f x * dd f i 2 x * G 2 x + e x * f x ^ 2) = 2 * f x * dd f i 0 x * (F 0 x + G 0 x) + 2 * f x * dd f i 1 x * (F 1 x + G 1 x) + 2 * f x * dd f i 2 x * (F 2 x + G 2 x) + (d x + e x) * f x ^ 2 -/ ring)
lemma radial (h : TT f) (i z) (u w : ℝ → ℝ) (d : ∀ r, 0≤r → HasDerivAt u (w r) r) (c : ∀ r, 0≤r → ContinuousAt w r) :
    Fld f i (fun k x => u ‖x i-ax z‖*un z i k x) fun x => w ‖x i-ax z‖+2*u ‖x i-ax z‖/‖x i-ax z‖ := by
  have cn : Continuous fun x : X => ‖x i-ax z‖ := by fun_prop
  have cu : Continuous fun x : X => u ‖x i-ax z‖ := continuous_iff_continuousAt.2 fun x => (d _ (norm_nonneg _)).continuousAt.tendsto.comp (cn.tendsto x)
  have cw : Continuous fun x : X => w ‖x i-ax z‖ := continuous_iff_continuousAt.2 fun x => (c _ (norm_nonneg _)).tendsto.comp (cn.tendsto x)
  have H (k) : ZI fun x => 2*(f x*dd f i k x*u ‖x i-ax z‖)*un z i k x+(f x^2*w ‖x i-ax z‖-f x^2*u ‖x i-ax z‖/‖x i-ax z‖)*un z i k x*un z i k x+f x^2*u ‖x i-ax z‖/‖x i-ax z‖ := by
    have a := h.cc.sq.mul cu
    --> a : CC fun x => f x ^ 2 * u ‖x i - ax z‖
    have b := h.cc.sq.mul cw
    --> b : CC fun x => f x ^ 2 * w ‖x i - ax z‖
    have e := (h.cc.mul (h.d i k).c).mul cu
    --> e : CC fun x => f x * dd f i k x * u ‖x i - ax z‖
    have m : Measurable (un z i k) := by unfold un; /-> ⊢ Measurable fun x => (x i - ax z).ofLp k / ‖x i - ax z‖ -/ fun_prop
    have n := a.c.measurable.div cn.measurable
    --> n : Measurable ((fun x => f x ^ 2 * u ‖x i - ax z‖) / fun x => ‖x i - ax z‖)
    refine ibp (ev i k) (mulU a.i z i k) (((mulU (e.i.const_mul 2) z i k).add (mulU (mulU (b.i.sub (a.coul i _)) z i k) z i k)).add (a.coul i _)) ((((e.c.measurable.const_mul 2).mul m).add (((b.c.measurable.sub n).mul m).mul m)).add n) ?_
    filter_upwards [ae0 i 0,ae0 i 1] with x h0 h1
    --> x : X;  h0 : (x i).ofLp 0 ≠ 0;  h1 : (x i).ofLp 1 ≠ 0  ⊢ (long)
    have K {p q : ℝ → ℝ} (h : ∀ t, HasDerivAt p (q t) t) : Continuous p ∧ ∃ s, ∀ t≠s, HasDerivAt p (q t) t := ⟨continuous_iff_continuousAt.2 fun t => (h t).continuousAt,0,fun t _ => h t⟩
    refine K fun t => ?_
    --> t : ℝ  ⊢ (long)
    have nz : ‖(x+t•ev i k) i-ax z‖≠0 := by
      intro e
      --> e : ‖(x + t • ev i k) i - ax z‖ = 0  ⊢ False
      rw [norm_eq_zero] at e
      --> e : (x + t • ev i k) i - ax z = 0
      have e0 := congrArg (fun y : Space => y 0) e
      --> e0 : ((x + t • ev i k) i - ax z).ofLp 0 = WithLp.ofLp 0 0
      have e1 := congrArg (fun y : Space => y 1) e
      --> e1 : ((x + t • ev i k) i - ax z).ofLp 1 = WithLp.ofLp 0 1
      fin_cases k <;> simp [ev,ax,h0,h1] at e0 e1
    have d0 : HasDerivAt (fun t : ℝ => (x+t•ev i k) i-ax z) (EuclideanSpace.single k 1) t := by
      simpa [ev] using (hasDerivAt_id' t).smul_const (EuclideanSpace.single k (1:ℝ))
    have d1 : HasDerivAt (fun t : ℝ => ((x+t•ev i k) i-ax z) k) 1 t := by simp [ev]; /-> ⊢ HasDerivAt (HAdd.hAdd ((x i).ofLp k)) 1 t -/ exact (hasDerivAt_id' t).const_add (x i k)
    have d2 := d0.norm_sq.sqrt (pow_ne_zero 2 nz)
    --> d2 : HasDerivAt (fun y => √(‖(x + y • ev i k) i - ax z‖ ^ 2)) (2 * inner ℝ ((x + t • ev i k) i - ax z) (EuclideanSpace.single k 1) / (2 * √(‖(x + t • ev i k) i - ax z‖ ^ 2))) t
    --> ⊢ (long)
    simp only [sqrt_sq (norm_nonneg _),EuclideanSpace.inner_single_right,conj_trivial] at d2
    --> d2 : HasDerivAt (fun y => ‖(x + y • ev i k) i - ax z‖) (2 * (1 * ((x + t • ev i k) i - ax z).ofLp k) / (2 * ‖(x + t • ev i k) i - ax z‖)) t
    --> ⊢ (long)
    refine ((((lineD h.df x i k t).fun_pow 2).fun_mul ((d _ (norm_nonneg ((x+t•ev i k) i-ax z))).comp t d2)).fun_mul (d1.fun_div d2 nz)).congr_deriv ?_
    simp only [un,Function.comp]
    generalize x+t•ev i k=y at *
    --> y : X;  nz : ‖y i - ax z‖ ≠ 0
    --> d2 : HasDerivAt (fun y => ‖(x + y • ev i k) i - ax z‖) (2 * (1 * (y i - ax z).ofLp k) / (2 * ‖y i - ax z‖)) t
    --> ⊢ (long)
    field_simp; ring
  refine (((H 0).add (H 1)).add (H 2)).cg ?_
  filter_upwards [aeU z i] with x ⟨_,e⟩
  --> x : X;  left✝ : 0 < ‖x i - ax z‖;  e : un z i 0 x ^ 2 + un z i 1 x ^ 2 + un z i 2 x ^ 2 = 1  ⊢ (long)
  rw [Fin.sum_univ_three]
  linear_combination (f x^2*w ‖x i-ax z‖-f x^2*u ‖x i-ax z‖/‖x i-ax z‖)*e
lemma plane (h : TT f) (l : X →L[ℝ] ℝ) (v) (hv : l v=1) (z : ∀ x, l x=0 → f x=0) (i k) :
    ZI fun x => l (ev i k)*(2*dd f i k x*(f x/l x)-l (ev i k)*(f x/l x*(f x/l x))) := by
  obtain ⟨L,hL⟩ := h.c.lipschitzWith_of_hasCompactSupport h.s (by simp)
  --> L : NNReal;  hL : LipschitzWith L f
  have b (x) : ‖f x/l x‖≤L*‖v‖ := by
    have := hL.dist_le_mul x (x-l x•v)
    --> this : dist (f x) (f (x - l x • v)) ≤ ↑L * dist x (x - l x • v)
    rw [z (x-l x•v) (by simp [hv]),dist_eq_norm,dist_eq_norm,sub_sub_cancel,sub_zero,norm_smul] at this
    --> this : ‖f x‖ ≤ ↑L * (‖l x‖ * ‖v‖)
    rw [norm_div]; apply div_le_of_le_mul₀ (by positivity) (by positivity); /-> ⊢ ‖f x‖ ≤ ↑L * ‖v‖ * ‖l x‖ -/ linarith
  have c := h.cc.c
  --> c : Continuous f
  have c' := (h.d i k).c
  --> c' : Continuous (dd f i k)
  have m : AEStronglyMeasurable (fun x => f x/l x) volume := Measurable.aestronglyMeasurable (by fun_prop)
  have M {g : X → ℝ} (a : Integrable g) := a.mul_bdd m (ae_of_all _ b)
  --> M : ∀ {g : X → ℝ}, Integrable g volume → Integrable (fun x => g x * (f x / l x)) volume
  have I : Integrable fun x => f x/l x := (Measure.integrableOn_of_bounded h.s.measure_lt_top.ne m (ae_of_all _ b)).integrable_of_forall_notMem_eq_zero fun x e => by simp [image_eq_zero_of_notMem_tsupport e]
  refine ibp (ev i k) ((M h.cc.i).const_mul (l (ev i k))) (((M ((h.d i k).i.const_mul 2)).sub ((M I).const_mul _)).const_mul _) (by fun_prop) ?_
  have C : Continuous fun x => f x*(f x/l x) := continuous_iff_continuousAt.2 fun x => by
    --> x : X  ⊢ ContinuousAt (fun x => f x * (f x / l x)) x
    by_cases e : l x=0
    --> e : l x = 0
    · have := c.tendsto x
      --> this : Tendsto f (𝓝 x) (𝓝 (f x))
      rw [ContinuousAt,z x e,zero_mul]; rw [z x e] at this
      --> this : Tendsto f (𝓝 x) (𝓝 0)  ⊢ Tendsto (fun x => f x * (f x / l x)) (𝓝 x) (𝓝 0)
      exact this.zero_mul_isBoundedUnder_le (isBoundedUnder_of ⟨_,b⟩)
    --> e : ¬l x = 0
    · fun_prop (disch:=exact e)
  filter_upwards [aeL l v (by simp [hv])] with x e
  --> x : X;  e : l x ≠ 0
  --> ⊢ (Continuous fun t => l (ev i k) * (f (x + t • ev i k) * (f (x + t • ev i k) / l (x + t • ev i k)))) ∧ ∃ s, ∀ (t : ℝ), t ≠ s → HasDerivAt (fun t => l (ev i k) * (f (x + t • ev i k) * (f (x + t • ev i k) / l (x + t • ev i k)))) (l (ev i k) * (2 * dd f i k (x + t • ev i k) * (f (x + t • ev i k) / l (x + t • ev i k)) - l (ev i k) * (f (x + t • ev i k) / l (x + t • ev i k) * (f (x + t • ev i k) / l (x + t • ev i k))))) t
  refine ⟨continuous_const.mul (C.comp (f:=fun t : ℝ => x+t•ev i k) (by fun_prop)),-l x/l (ev i k),fun t ht => ?_⟩
  --> t : ℝ;  ht : t ≠ -l x / l (ev i k)
  have nz : l (x+t•ev i k)≠0 := by
    rw [map_add,map_smul,smul_eq_mul]; intro q
    --> q : l x + t * l (ev i k) = 0  ⊢ False
    by_cases w : l (ev i k)=0
    --> w : l (ev i k) = 0
    · simp [w,e] at q
    --> w : ¬l (ev i k) = 0
    · exact ht (by rw [eq_div_iff w]; /-> ⊢ t * l (ev i k) = -l x -/ linarith)
  have d := lineD h.df x i k t
  --> d : HasDerivAt (fun t => f (x + t • ev i k)) (dd f i k (x + t • ev i k)) t
  refine ((d.fun_mul (d.fun_div (lineD l.differentiable x i k t) nz)).const_mul _).congr_deriv ?_
  --> ⊢ l (ev i k) * (dd f i k (x + t • ev i k) * … + f (x + t • ev i k) * ((dd f i k (x + t • ev i k) * l (x + t • ev i k) - f (x + t • ev i k) * dd (⇑l) i k (x + t • ev i k)) / l (x + t • ev i k) ^ 2)) = l (ev i k) * …
  simp only [dd,l.fderiv]; field_simp; /-> ⊢ l (ev i k) * f (x + t • ev i k) * ((fderiv ℝ f (x + t • ev i k)) (ev i k) * l (x + t • ev i k) + ((fderiv ℝ f (x + t • ev i k)) (ev i k) * l (x + t • ev i k) - l (ev i k) * f (x + t • ev i k))) = l (ev i k) * f (x + t • ev i k) * ((fderiv ℝ f (x + t • ev i k)) (ev i k) * l (x + t • ev i k) * 2 - l (ev i k) * f (x + t • ev i k)) -/ ring
def NN (f : X → ℝ) := ∫ x, f x^2
def zA : ℝ := -0.175
def zB : ℝ := 1.225
def qd (f : X → ℝ) (i : Fin 3) (x : X) := (∑ k, dd f i k x^2)/2-7*(f x^2/‖x i-ax zA‖)-f x^2/‖x i-ax zB‖
lemma TT.k (h : TT f) (i) : Integrable fun x => (∑ k, dd f i k x^2)/2 := (integrable_finset_sum _ fun k _ => (h.d i k).sq.i).div_const 2
lemma TT.q (h : TT f) (i) : Integrable (qd f i) := ((h.k i).sub ((h.cc.sq.coul i _).const_mul 7)).sub (h.cc.sq.coul i _)
lemma hardy (h : TT f) {i F d} (a : Fld f i F d) (I : Integrable g) (V : X → ℝ) (E : ℝ)
    (e : ∀ x, g x=(∑ k, dd f i k x^2)/2+V x*f x^2) (p : ∀ᵐ x, E≤V x+d x/2-(∑ k, F k x^2)/2) : E*NN f≤∫ x, g x := by
  have := integral_mono_ae (h.cc.sq.i.const_mul E) (I.add (a.1.div_const 2)) (by
    --> ⊢ (fun x => E * f x ^ 2) ≤ᵐ[volume] g + fun x => (∑ k, 2 * f x * dd f i k x * F k x + d x * f x ^ 2) / 2
    filter_upwards [p] with x p
    --> x : X;  p : E ≤ V x + d x / 2 - (∑ k, F k x ^ 2) / 2
    --> ⊢ E * f x ^ 2 ≤ (g + fun x => (∑ k, 2 * f x * dd f i k x * F k x + d x * f x ^ 2) / 2) x
    simp only [Pi.add_apply,e,Fin.sum_univ_three] at p ⊢
    --> p : E ≤ V x + d x / 2 - (F 0 x ^ 2 + F 1 x ^ 2 + F 2 x ^ 2) / 2
    --> ⊢ E * f x ^ 2 ≤ (dd f i 0 x ^ 2 + dd f i 1 x ^ 2 + dd f i 2 x ^ 2) / 2 + V x * f x ^ 2 + (2 * f x * dd f i 0 x * F 0 x + 2 * f x * dd f i 1 x * F 1 x + 2 * f x * dd f i 2 x * F 2 x + d x * f x ^ 2) / 2
    have s (k) := sq_nonneg (dd f i k x+F k x*f x)
    --> s : ∀ (k : Fin 3), 0 ≤ (dd f i k x + F k x * f x) ^ 2
    linarith [s 0,s 1,s 2,mul_le_mul_of_nonneg_right p (sq_nonneg (f x))])
  --> this : ∫ (x : X), E * f x ^ 2 ≤ ∫ (x : X), (g + fun x => (∑ k, 2 * f x * dd f i k x * F k x + d x * f x ^ 2) / 2) x
  rwa [integral_add' I (a.1.div_const 2),integral_div,a.2,zero_div,add_zero,integral_const_mul] at this
lemma oddB (h : TT f) (i) (c s : ℝ) (e : c^2+s^2=1) (z : ∀ x : X, c*x i 0+s*x i 1=0 → f x=0) : -8*NN f≤∫ x, qd f i x := by
  let l := c•co i 0+s•co i 1
  have hv : l (c•ev i 0+s•ev i 1)=1 := by simp [l,ev]; /-> ⊢ c * c + s * s = 1 -/ linarith
  have H := plane h l _ hv z i
  --> H : ∀ (k : Fin 3), ZI fun x => l (ev i k) * (2 * dd f i k x * (f x / l x) - l (ev i k) * (f x / l x * (f x / l x)))
  have l0 : l (ev i 0)=c := by simp [l,ev]
  have l1 : l (ev i 1)=s := by simp [l,ev]
  have l2 : l (ev i 2)=0 := by simp [l,ev]
  have P : Fld f i (fun k x => -l (ev i k)/l x) fun x => (c^2+s^2)/l x^2 := by
    have a := (H 0).add (H 1)
    --> a : ZI fun x => l (ev i 0) * (2 * dd f i 0 x * (f x / l x) - l (ev i 0) * (f x / l x * (f x / l x))) + l (ev i 1) * (2 * dd f i 1 x * (f x / l x) - l (ev i 1) * (f x / l x * (f x / l x)))
    refine ZI.cg ⟨a.1.const_mul (-1),by rw [integral_const_mul,a.2,mul_zero]⟩ (ae_of_all _ fun x => ?_)
    --> x : X
    --> ⊢ -1 * (l (ev i 0) * (2 * dd f i 0 x * (f x / l x) - l (ev i 0) * (f x / l x * (f x / l x))) + l (ev i 1) * (2 * dd f i 1 x * (f x / l x) - l (ev i 1) * (f x / l x * (f x / l x)))) = ∑ k, 2 * f x * dd f i k x * (fun k x => -l (ev i k) / l x) k x + (fun x => (c ^ 2 + s ^ 2) / l x ^ 2) x * f x ^ 2
    simp only [Fin.sum_univ_three,l0,l1,l2]; /-> ⊢ -1 * (c * (2 * dd f i 0 x * (f x / l x) - c * (f x / l x * (f x / l x))) + s * (2 * dd f i 1 x * (f x / l x) - s * (f x / l x * (f x / l x)))) = 2 * f x * dd f i 0 x * (-c / l x) + 2 * f x * dd f i 1 x * (-s / l x) + 2 * f x * dd f i 2 x * (-0 / l x) + (c ^ 2 + s ^ 2) / l x ^ 2 * f x ^ 2 -/ ring
  have I (z) : Integrable fun x => (∑ k, dd f i k x^2)/2-8*(f x^2/‖x i-ax z‖) := (h.k i).sub ((h.cc.sq.coul i _).const_mul 8)
  have K (z) := hardy h (P.pl (radial h i z (fun _ => 4) (fun _ => 0) (fun r _ => hasDerivAt_const _ _) fun _ _ => continuousAt_const)) (I z) (fun x => -8/‖x i-ax z‖) (-8) (fun x => by ring) (by
    --> z : ℝ
    --> ⊢ ∀ᵐ (x : X), -8 ≤ -8 / ‖x i - ax z‖ + ((c ^ 2 + s ^ 2) / l x ^ 2 + (0 + 2 * 4 / ‖x i - ax z‖)) / 2 - (∑ k, (-l (ev i k) / l x + 4 * un z i k x) ^ 2) / 2
    filter_upwards [aeU z i,aeL l _ (hv.trans_ne one_ne_zero)] with x ⟨p,u⟩ n
    --> x : X;  p : 0 < ‖x i - ax z‖;  u : un z i 0 x ^ 2 + un z i 1 x ^ 2 + un z i 2 x ^ 2 = 1;  n : l x ≠ 0
    have : (c*un z i 0 x+s*un z i 1 x)/l x=1/‖x i-ax z‖ := by unfold un; field_simp; /-> ⊢ c * (x i - ax z).ofLp 0 + s * (x i - ax z).ofLp 1 = l x -/ simp [l,ax]
    simp only [Fin.sum_univ_three,l0,l1,l2]
    --> ⊢ -8 ≤ … - ((-c / l x + 4 * un z i 0 x) ^ 2 + (-s / l x + 4 * un z i 1 x) ^ 2 + (-0 / l x + 4 * un z i 2 x) ^ 2) / 2
    apply le_of_eq; /-> ⊢ -8 = -8 / ‖x i - ax z‖ + ((c ^ 2 + s ^ 2) / l x ^ 2 + (0 + 2 * 4 / ‖x i - ax z‖)) / 2 - ((-c / l x + 4 * un z i 0 x) ^ 2 + (-s / l x + 4 * un z i 1 x) ^ 2 + (-0 / l x + 4 * un z i 2 x) ^ 2) / 2 -/ linear_combination 8*u-4*this)
  --> K : ∀ (z : ℝ), -8 * NN f ≤ ∫ (x : X), (∑ k, dd f i k x ^ 2) / 2 - 8 * (f x ^ 2 / ‖x i - ax z‖)
  have := integral_add ((I zA).const_mul (7/8)) ((I zB).const_mul (1/8))
  --> this : ∫ (a : X), 7 / 8 * ((∑ k, dd f i k a ^ 2) / 2 - 8 * (f a ^ 2 / ‖a i - ax zA‖)) + 1 / 8 * ((∑ k, dd f i k a ^ 2) / 2 - 8 * (f a ^ 2 / ‖a i - ax zB‖)) = (∫ (a : X), 7 / 8 * ((∑ k, dd f i k a ^ 2) / 2 - 8 * (f a ^ 2 / ‖a i - ax zA‖))) + ∫ (a : X), 1 / 8 * ((∑ k, dd f i k a ^ 2) / 2 - 8 * (f a ^ 2 / ‖a i - ax zB‖))
  rw [integral_const_mul,integral_const_mul,integral_congr_ae (g:=qd f i) (ae_of_all _ fun x => by simp only [qd]; ring)] at this
  --> this : ∫ (a : X), qd f i a = (7 / 8 * ∫ (a : X), (∑ k, dd f i k a ^ 2) / 2 - 8 * (f a ^ 2 / ‖a i - ax zA‖)) + 1 / 8 * ∫ (a : X), (∑ k, dd f i k a ^ 2) / 2 - 8 * (f a ^ 2 / ‖a i - ax zB‖)
  linarith [K zA,K zB]
end
noncomputable section
open MeasureTheory Real Filter Topology
variable {f : X → ℝ}
set_option maxHeartbeats 4000000
set_option maxRecDepth 10000
def gg (r : ℝ) := max (2.2-4.84*r) (-2.2)
lemma TT.g (h : TT f) (i : Fin 3) : Integrable fun x => f x^2*gg ‖x i-ax zA‖ := (h.cc.sq.mul (by unfold gg; fun_prop)).i
lemma tri (y : Space) : 7/5≤‖y-ax zA‖+‖y-ax zB‖ := by
  have a := abs_le.1 (show |y 2-zA|≤_ from PiLp.norm_apply_le (y-ax zA) 2)
  --> a : -‖y - ax zA‖ ≤ y.ofLp 2 - zA ∧ y.ofLp 2 - zA ≤ ‖y - ax zA‖
  have b := abs_le.1 (show |y 2-zB|≤_ from PiLp.norm_apply_le (y-ax zB) 2)
  --> b : -‖y - ax zB‖ ≤ y.ofLp 2 - zB ∧ y.ofLp 2 - zB ≤ ‖y - ax zB‖
  have : zB-zA=7/5 := by norm_num [zA,zB]
  linarith [a.2,b.1]
def e0 : ℝ := -15961/625
def u07 (r : ℝ) := (7/(1+(11/400)*r^1+(971/10000)*r^2+(51/5000)*r^3+(153/10000)*r^4+(3/1250)*r^5+(41/10000)*r^6+(13/10000)*r^9))
def w07 (r : ℝ) := (-7*(117*r^8/10000 + 123*r^5/5000 + 3*r^4/250 + 153*r^3/2500 + 153*r^2/5000 + 971*r/5000 + 11/400)/(1+(11/400)*r^1+(971/10000)*r^2+(51/5000)*r^3+(153/10000)*r^4+(3/1250)*r^5+(41/10000)*r^6+(13/10000)*r^9)^2)
lemma d07 (r : ℝ) (h : 0≤r) : HasDerivAt u07 (w07 r) r := by
  refine ((hasDerivAt_const r (7:ℝ)).fun_div ((((((((hasDerivAt_const r (1:ℝ)).fun_add ((hasDerivAt_pow 1 r).const_mul (11/400:ℝ))).fun_add ((hasDerivAt_pow 2 r).const_mul (971/10000:ℝ))).fun_add ((hasDerivAt_pow 3 r).const_mul (51/5000:ℝ))).fun_add ((hasDerivAt_pow 4 r).const_mul (153/10000:ℝ))).fun_add ((hasDerivAt_pow 5 r).const_mul (3/1250:ℝ))).fun_add ((hasDerivAt_pow 6 r).const_mul (41/10000:ℝ))).fun_add ((hasDerivAt_pow 9 r).const_mul (13/10000:ℝ))) (by positivity)).congr_deriv ?_
  unfold w07; congr 1; push_cast; ring
lemma c07 (r : ℝ) (h : 0≤r) : ContinuousAt w07 r := ContinuousAt.div (by fun_prop) (by fun_prop) (by positivity)
def u01 (r : ℝ) := (1/(1+(15201/10000)*r^1+(19417/10000)*r^2+(20051/10000)*r^3+(2019/250)*r^4+(645189/5000)*r^8+(7100319/10000)*r^9))
def w01 (r : ℝ) := (-1*(63902871*r^8/10000 + 645189*r^7/625 + 4038*r^3/125 + 60153*r^2/10000 + 19417*r/5000 + 15201/10000)/(1+(15201/10000)*r^1+(19417/10000)*r^2+(20051/10000)*r^3+(2019/250)*r^4+(645189/5000)*r^8+(7100319/10000)*r^9)^2)
lemma d01 (r : ℝ) (h : 0≤r) : HasDerivAt u01 (w01 r) r := …  -- left out, as it's much like another proof
lemma c01 (r : ℝ) (h : 0≤r) : ContinuousAt w01 r := ContinuousAt.div (by fun_prop) (by fun_prop) (by positivity)
lemma pa0 (r : ℝ) (p : 0<r) (_ : 0≤r) (_ : r≤10/11) : 0≤((7/(1+(11/400)*r^1+(971/10000)*r^2+(51/5000)*r^3+(153/10000)*r^4+(3/1250)*r^5+(41/10000)*r^6+(13/10000)*r^9))-7)/r+(-7*(117*r^8/10000 + 123*r^5/5000 + 3*r^4/250 + 153*r^3/2500 + 153*r^2/5000 + 971*r/5000 + … (the rest is mostly numbers)
lemma pb0 (r : ℝ) (p : 0<r) (_ : 10/11≤r) (_ : r≤7/5) : 0≤((7/(1+(11/400)*r^1+(971/10000)*r^2+(51/5000)*r^3+(153/10000)*r^4+(3/1250)*r^5+(41/10000)*r^6+(13/10000)*r^9))-7)/r+(-7*(117*r^8/10000 + 123*r^5/5000 + 3*r^4/250 + 153*r^3/2500 + 153*r^2/5000 + 971*r/5000 + … (the rest is mostly numbers)
lemma pc0 (r : ℝ) (p : 0<r) (_ : 7/5≤r)  : 0≤((7/(1+(11/400)*r^1+(971/10000)*r^2+(51/5000)*r^3+(153/10000)*r^4+(3/1250)*r^5+(41/10000)*r^6+(13/10000)*r^9))-7)/r+(-7*(117*r^8/10000 + 123*r^5/5000 + 3*r^4/250 + 153*r^3/2500 + 153*r^2/5000 + 971*r/5000 + 11/400)/(1+(11/400)*r^1+(971/10000)*r^2+(51/5000)*r^3+(153/10000)*r^4+(3/1250)*r^5+(41/10000)*r^6+(13/10000)*r^9)^2)/2-(7/(1+(11/400)*r^1+(971/10000)*r^2+(51/5000)*r^3+(153/10000)*r^4+(3/1250)*r^5+(41/10000)*r^6+(13/10000)*r^9))^2/2-(-15961/625)-1469/2000-0*11/5-46173/10000*49/25 := by
  have : 0≤(332786181*r^18 - 147875000*r^17 + 2099112834*r^15 + 295998976*r^14 + 7287274722*r^13 + 5051572617*r^12 + 49797045886*r^11 + 16106338528*r^10 + 525172132492*r^9 - 426845155877*r^8 + 103207360130*r^7 + 2158443588770*r^6 - 214686431134*r^5 + 7010704861209*r^4 + 178364608450*r^3 + 35691246723125*r^2 - 6228352375000*r - 112944475000000) := by (have H (x y : ℝ) (_ : 0≤x) (_ : 0≤y) : 0≤(964168526937590612634269/3814697265625)*x^0+(235393860657918291827535156/762939453125)*x^1+(74045348320385796335755368/152587890625)*x^2+(20923709990569291194256828/30517578125)*x^3+(1065740466495027861584928/1220703125)*x^4+(1166299805032230867490856/1220703125)*x^5+(222364493719673710367634/244140625)*x^6+(37706409865711263910492/48828125)*x^7+(5724886999863551363802/9765625)*x^8+(153407120258498217958/390625)*x^9+(88588191824264900348/390625)*x^10+(8625856753772387192/78125)*x^11+(693846660091544141/15625)*x^12+(45087825663618556/3125)*x^13+(460056813856822/125)*x^14+(88478052731978/125)*x^15+(2406912373957/25)*x^16+(41191683806/5)*x^17+(332786181)*x^18 := (by positivity); exact (H (r-(7/5)) (0) (by linarith) (by linarith)).trans_eq (by ring))
  refine (div_nonneg this (show 0≤(21125000*r^18 + 133250000*r^15 + 78000000*r^14 + 497250000*r^13 + 541625000*r^12 + 3401750000*r^11 + 2534000000*r^10 + 34463500000*r^9 + 13490875000*r^8 + 12546250000*r^7 + 142591250000*r^6 + 95279250000*r^5 + 507367625000*r^4 + 321756250000*r^3 + 2436953125000*r^2 + 687500000000*r + 12500000000000) by positivity)).trans_eq ?_
  field_simp
  ring
lemma pd0 (r : ℝ) (p : 0<r) (_ : 0≤r) (_ : r≤7/5) : 0≤((1/(1+(15201/10000)*r^1+(19417/10000)*r^2+(20051/10000)*r^3+(2019/250)*r^4+(645189/5000)*r^8+(7100319/10000)*r^9))-1)/r+(-1*(63902871*r^8/10000 + 645189*r^7/625 + 4038*r^3/125 + 60153*r^2/10000 + 19417*r/5000 + … (the rest is mostly numbers)
lemma pe0 (r : ℝ) (p : 0<r) (_ : 7/5≤r)  : 0≤((1/(1+(15201/10000)*r^1+(19417/10000)*r^2+(20051/10000)*r^3+(2019/250)*r^4+(645189/5000)*r^8+(7100319/10000)*r^9))-1)/r+(-1*(63902871*r^8/10000 + 645189*r^7/625 + 4038*r^3/125 + 60153*r^2/10000 + 19417*r/5000 + 15201/10000)/(1+(15201/10000)*r^1+(19417/10000)*r^2+(20051/10000)*r^3+(2019/250)*r^4+(645189/5000)*r^8+(7100319/10000)*r^9)^2)/2-(1/(1+(15201/10000)*r^1+(19417/10000)*r^2+(20051/10000)*r^3+(2019/250)*r^4+(645189/5000)*r^8+(7100319/10000)*r^9))^2/2-7*(1/(1+(15201/10000)*r^1+(19417/10000)*r^2+(20051/10000)*r^3+(2019/250)*r^4+(645189/5000)*r^8+(7100319/10000)*r^9))+1469/2000 := …  -- left out, as it's much like another proof
lemma pt0 (a b : ℝ) (p : 0<a) (q : 0<b) (t : 7/5≤a+b) : e0≤0*gg a+(u07 a-7)/a+w07 a/2-u07 a^2/2+((u01 b-1)/b+w01 b/2-u01 b^2/2-7*u01 b) := by
  have A : e0+1469/2000+46173/10000*(min a (7/5))^2≤0*gg a+(u07 a-7)/a+w07 a/2-u07 a^2/2 := by
    have g1 : _≤gg a := le_max_left _ _
    --> g1 : 2.2 - 4.84 * a ≤ gg a
    have g2 : _≤gg a := le_max_right _ _
    --> g2 : -2.2 ≤ gg a
    unfold e0 u07 w07
    rcases le_total a (7/5) with h|h
    --> h : a ≤ 7 / 5  ⊢ (long)
    · rw [min_eq_left h]
      rcases le_total a (10/11) with k|k
      --> k : a ≤ 10 / 11  ⊢ (long)
      · linarith [pa0 a p p.le k]
      --> k : 10 / 11 ≤ a  ⊢ (long)
      · linarith [pb0 a p k h]
    --> h : 7 / 5 ≤ a  ⊢ (long)
    · rw [min_eq_right h]; linarith [pc0 a p h]
  have B : 0≤1469/2000+46173/10000*(min a (7/5))^2+((u01 b-1)/b+w01 b/2-u01 b^2/2-7*u01 b) := by
    unfold u01 w01
    rcases le_total b (7/5) with h|h
    --> h : b ≤ 7 / 5  ⊢ (long)
    · have : (7/5-b)^2≤(min a (7/5))^2 := pow_le_pow_left₀ (by linarith) (le_min (by linarith) (by linarith)) 2
      linarith [pd0 b q q.le h]
    --> h : 7 / 5 ≤ b  ⊢ (long)
    · linarith [pe0 b q h,sq_nonneg (min a (7/5))]
  linarith
lemma one0 (h : TT f) (i) : e0*NN f≤∫ x, qd f i x+0*(f x^2*gg ‖x i-ax zA‖) := by
  refine hardy h ((radial h i zA _ _ d07 c07).pl (radial h i zB _ _ d01 c01)) ((h.q i).fun_add ((h.g i).const_mul _)) (fun x => 0*gg ‖x i-ax zA‖-7/‖x i-ax zA‖-1/‖x i-ax zB‖) _ (fun x => by simp only [qd]; ring) ?_
  --> ⊢ ∀ᵐ (x : X), e0 ≤ 0 * gg ‖x i - ax zA‖ - 7 / ‖x i - ax zA‖ - 1 / ‖x i - ax zB‖ + (w07 ‖x i - ax zA‖ + 2 * u07 ‖x i - ax zA‖ / ‖x i - ax zA‖ + (w01 ‖x i - ax zB‖ + 2 * u01 ‖x i - ax zB‖ / ‖x i - ax zB‖)) / 2 - (∑ k, (u07 ‖x i - ax zA‖ * un zA i k x + u01 ‖x i - ax zB‖ * un zB i k x) ^ 2) / 2
  filter_upwards [aeU zA i,aeU zB i] with x ⟨p,u⟩ ⟨q,v⟩
  --> x : X;  p : 0 < ‖x i - ax zA‖;  u : un zA i 0 x ^ 2 + un zA i 1 x ^ 2 + un zA i 2 x ^ 2 = 1
  --> q : 0 < ‖x i - ax zB‖;  v : un zB i 0 x ^ 2 + un zB i 1 x ^ 2 + un zB i 2 x ^ 2 = 1
  have P := pt0 _ _ p q (tri _)
  --> P : e0 ≤ 0 * gg ‖x i - ax zA‖ + (u07 ‖x i - ax zA‖ - 7) / ‖x i - ax zA‖ + w07 ‖x i - ax zA‖ / 2 - u07 ‖x i - ax zA‖ ^ 2 / 2 + ((u01 ‖x i - ax zB‖ - 1) / ‖x i - ax zB‖ + w01 ‖x i - ax zB‖ / 2 - u01 ‖x i - ax zB‖ ^ 2 / 2 - 7 * u01 ‖x i - ax zB‖)
  generalize ‖x i-ax zA‖=a at *
  --> a : ℝ;  p : 0 < a;  P : e0 ≤ 0 * gg a + (u07 a - 7) / a + w07 a / 2 - u07 a ^ 2 / 2 + …
  --> ⊢ e0 ≤ 0 * gg a - 7 / a - 1 / ‖x i - ax zB‖ + (w07 a + 2 * u07 a / a + …) / 2 - (∑ k, (u07 a * un zA i k x + u01 ‖x i - ax zB‖ * un zB i k x) ^ 2) / 2
  generalize ‖x i-ax zB‖=b at *
  --> b : ℝ;  q : 0 < b;  P : e0 ≤ … + ((u01 b - 1) / b + w01 b / 2 - u01 b ^ 2 / 2 - 7 * u01 b)
  --> ⊢ e0 ≤ 0 * gg a - 7 / a - 1 / b + (w07 a + 2 * u07 a / a + (w01 b + 2 * u01 b / b)) / 2 - (∑ k, (u07 a * un zA i k x + u01 b * un zB i k x) ^ 2) / 2
  have a0 : 0≤u07 a := by unfold u07; /-> ⊢ 0 ≤ 7 / (1 + 11 / 400 * a ^ 1 + 971 / 10000 * a ^ 2 + 51 / 5000 * a ^ 3 + 153 / 10000 * a ^ 4 + 3 / 1250 * a ^ 5 + 41 / 10000 * a ^ 6 + 13 / 10000 * a ^ 9) -/ positivity
  have b0 : 0≤u01 b := by unfold u01; /-> ⊢ 0 ≤ 1 / (1 + 15201 / 10000 * b ^ 1 + 19417 / 10000 * b ^ 2 + 20051 / 10000 * b ^ 3 + 2019 / 250 * b ^ 4 + 645189 / 5000 * b ^ 8 + 7100319 / 10000 * b ^ 9) -/ positivity
  have a7 : u07 a≤7 := div_le_self (by norm_num) (by simp only [add_assoc]; /-> ⊢ 1 ≤ 1 + (11 / 400 * a ^ 1 + (971 / 10000 * a ^ 2 + (51 / 5000 * a ^ 3 + (153 / 10000 * a ^ 4 + (3 / 1250 * a ^ 5 + (41 / 10000 * a ^ 6 + 13 / 10000 * a ^ 9)))))) -/ exact le_add_of_nonneg_right (by positivity))
  have S : 0≤u07 a*u01 b*∑ k, (un zA i k x-un zB i k x)^2 := by positivity
  simp only [Fin.sum_univ_three] at S ⊢
  --> S : 0 ≤ u07 a * u01 b * ((un zA i 0 x - un zB i 0 x) ^ 2 + (un zA i 1 x - un zB i 1 x) ^ 2 + (un zA i 2 x - un zB i 2 x) ^ 2)
  --> ⊢ e0 ≤ … - ((u07 a * un zA i 0 x + u01 b * un zB i 0 x) ^ 2 + (u07 a * un zA i 1 x + u01 b * un zB i 1 x) ^ 2 + (u07 a * un zA i 2 x + u01 b * un zB i 2 x) ^ 2) / 2
  linear_combination P+S/2+mul_le_mul_of_nonneg_right a7 b0+(u07 a+u01 b)/2*(u07 a*u+u01 b*v)
def e1 : ℝ := -23341/1000
def u17 (r : ℝ) := (7/(1+(1187/5000)*r^1+(1939/10000)*r^2+(1497/10000)*r^3+(2571/10000)*r^5+(63/2500)*r^6))
def w17 (r : ℝ) := (-7*(189*r^5/1250 + 2571*r^4/2000 + 4491*r^2/10000 + 1939*r/5000 + 1187/5000)/(1+(1187/5000)*r^1+(1939/10000)*r^2+(1497/10000)*r^3+(2571/10000)*r^5+(63/2500)*r^6)^2)

-- Left out here: 14 repetitive declarations (d17, c17, u11, …, NN0).
end
noncomputable section
open MeasureTheory Real Filter Topology
variable {f g : X → ℝ}
def mix (f g : X → ℝ) (s : ℝ) (x : X) := 2⁻¹*(f x+s*g x)
lemma TT.mx (a : TT f) (b : TT g) (s) : TT (mix f g s) := ⟨contDiff_const.mul (a.c.add (contDiff_const.mul b.c)),(a.s.add (b.s.mul_left (f:=fun _ => s))).mul_left (f:=fun _ => 2⁻¹)⟩
structure Iso (u : Space → Space) : Prop where
  l : IsLinearMap ℝ u
  n : ∀ y, ‖u y‖=‖y‖
  z : ∀ z, u (ax z)=ax z
def on1 (i : Fin 3) (u : Space → Space) (x : X) : X := fun j => if j=i then u (x j) else x j
lemma invar (h : TT f) (i) {u} (U : Iso u) : TT (f ∘ on1 i u) ∧ NN (f ∘ on1 i u)=NN f ∧ ∀ j, ∫ x, qd (f ∘ on1 i u) j x=∫ x, qd f j x := by
  let v : Space ≃ₗᵢ[ℝ] Space := LinearIsometry.toLinearIsometryEquiv ⟨U.l.mk' u,U.n⟩ rfl
  let w (j : Fin 3) := if j=i then v else LinearIsometryEquiv.refl ℝ Space
  let L : X ≃L[ℝ] X := ContinuousLinearEquiv.piCongrRight fun j => (w j).toContinuousLinearEquiv
  have La (x j) : L x j=w j (x j) := rfl
  have e : on1 i u=L := by funext x j; rw [La]; simp only [on1,w]; /-> x : X;  j : Fin 3  ⊢ (if j = i then u (x j) else x j) = (if j = i then v else LinearIsometryEquiv.refl ℝ Space) (x j) -/ split_ifs <;> rfl
  have m : MeasurePreserving L := volume_preserving_pi fun j => (w j).measurePreserving
  have I (g : X → ℝ) := m.integral_comp L.toHomeomorph.measurableEmbedding g
  --> I : ∀ (g : X → ℝ), ∫ (x : X), g (L x) ∂volume = ∫ (y : X), g y ∂volume
  rw [e]
  --> ⊢ TT (f ∘ ⇑L) ∧ NN (f ∘ ⇑L) = NN f ∧ ∀ (j : Fin 3), ∫ (x : X), qd (f ∘ ⇑L) j x = ∫ (x : X), qd f j x
  refine ⟨⟨h.c.comp L.contDiff,h.s.comp_homeomorph L.toHomeomorph⟩,I (fun x => f x^2),fun j => ?_⟩
  --> j : Fin 3
  rw [←I (qd f j)]; congr 1; funext x
  --> x : X  ⊢ qd (f ∘ ⇑L) j x = qd f j (L x)
  have n (z) : ‖L x j-ax z‖=‖x j-ax z‖ := by
    have : w j (ax z)=ax z := by simp only [w]; split_ifs; /-> h✝ : j = i  ⊢ v (ax z) = ax z -/ exacts [U.z z,rfl]
    rw [←(w j).norm_map (x j-_),map_sub,this,La]
  let l := (fderiv ℝ f (L x)).comp (ContinuousLinearMap.single ℝ (fun _ => Space) j)
  let b := EuclideanSpace.basisFun (Fin 3) ℝ
  have E (k) : L (ev j k)=Pi.single j (w j (EuclideanSpace.single k 1)) := by
    funext a; rw [La]; /-> a : Fin 3  ⊢ (w a) (ev j k a) = Pi.single j ((w j) (EuclideanSpace.single k 1)) a -/ by_cases e : a=j <;> simp [ev,e]
  have k : ∑ k, dd (f ∘ L) j k x^2=∑ k, dd f j k (L x)^2 := by
    simp only [dd,L.comp_right_fderiv,ContinuousLinearMap.comp_apply,ContinuousLinearEquiv.coe_coe,E]
    --> ⊢ ∑ x_1, (fderiv ℝ f (L x)) (Pi.single j ((w j) (EuclideanSpace.single x_1 1))) ^ 2 = ∑ k, (fderiv ℝ f (L x)) (ev j k) ^ 2
    simpa [l,b,ev] using ((b.map (w j)).norm_dual l).symm.trans (b.norm_dual l)
  simp only [qd,k,n,Function.comp_apply]
lemma para {a b c d : X → ℝ} (A : Integrable a) (B : Integrable b) (C : Integrable c) (D : Integrable d) (e : ∫ x, b x=∫ x, a x) (h : ∀ x, a x+b x=2*(c x+d x)) : ∫ x, a x=(∫ x, c x)+∫ x, d x := by
  have := integral_add A B
  --> this : ∫ (a_1 : X), a a_1 + b a_1 = (∫ (a_1 : X), a a_1) + ∫ (a : X), b a
  simp only [h] at this
  --> this : ∫ (a : X), 2 * (c a + d a) = (∫ (a_1 : X), a a_1) + ∫ (a : X), b a
  rw [integral_const_mul,integral_add C D] at this; /-> this : 2 * ((∫ (a : X), c a) + ∫ (a : X), d a) = (∫ (a_1 : X), a a_1) + ∫ (a : X), b a -/ linarith
lemma spl (h : TT f) (i) {u} (U : Iso u) : (∀ s, TT (mix f (f ∘ on1 i u) s)) ∧ NN f=NN (mix f (f ∘ on1 i u) 1)+NN (mix f (f ∘ on1 i u) (-1)) ∧ ∀ j, ∫ x, qd f j x=(∫ x, qd (mix f (f ∘ on1 i u) 1) j x)+∫ x, qd (mix f (f ∘ on1 i u) (-1)) j x := by
  obtain ⟨a,b,c⟩ := invar h i U
  --> a : TT (f ∘ on1 i u);  b : NN (f ∘ on1 i u) = NN f
  --> c : ∀ (j : Fin 3), ∫ (x : X), qd (f ∘ on1 i u) j x = ∫ (x : X), qd f j x
  generalize f ∘ on1 i u=g at *
  --> g : X → ℝ;  a : TT g;  b : NN g = NN f;  c : ∀ (j : Fin 3), ∫ (x : X), qd g j x = ∫ (x : X), qd f j x
  --> ⊢ (∀ (s : ℝ), TT (mix f g s)) ∧ NN f = NN (mix f g 1) + NN (mix f g (-1)) ∧ ∀ (j : Fin 3), ∫ (x : X), qd f j x = (∫ (x : X), qd (mix f g 1) j x) + ∫ (x : X), qd (mix f g (-1)) j x
  have m := h.mx a
  --> m : ∀ (s : ℝ), TT (mix f g s)
  have d (s j k x) : dd (mix f g s) j k x=2⁻¹*(dd f j k x+s*dd g j k x) := by
    simpa using (lineD (m s).df x j k 0).unique (((lineD h.df x j k 0).add ((lineD a.df x j k 0).const_mul s)).const_mul 2⁻¹)
  exact ⟨m,para h.cc.sq.i a.cc.sq.i (m _).cc.sq.i (m _).cc.sq.i b fun x => by simp only [mix]; ring,fun j => para (h.q j) (a.q j) ((m _).q j) ((m _).q j) (c j) fun x => by simp only [qd,d,mix,Fin.sum_univ_three]; /-> j : Fin 3;  x : X  ⊢ (long) -/ ring⟩
def fl (r : Space) : Space := !₂[r 0,-r 1,r 2]
macro "crd" : tactic => `(tactic| (ext k; fin_cases k <;> simp [fl,rotateAboutZ,ax,cos_add,sin_add] <;> ring))
lemma isoF : Iso fl := ⟨⟨fun _ _ => by crd,fun _ _ => by crd⟩,fun y => (sq_eq_sq₀ (norm_nonneg _) (norm_nonneg _)).1 (by rw [nsq,nsq]; simp [fl]),fun _ => by crd⟩
lemma isoR (t) : Iso (rotateAboutZ t) := ⟨⟨fun _ _ => by crd,fun _ _ => by crd⟩,fun y => (sq_eq_sq₀ (norm_nonneg _) (norm_nonneg _)).1 (by rw [nsq,nsq]; simp [rotateAboutZ]; linear_combination (y 0^2+y 1^2)*sin_sq_add_cos_sq t),fun _ => by crd⟩
lemma rr (s t y) : rotateAboutZ s (rotateAboutZ t y)=rotateAboutZ (s+t) y := by crd
lemma r0 (y) : rotateAboutZ 0 y=y := by crd
lemma fr (t y) : fl (rotateAboutZ t y)=rotateAboutZ (-t) (fl y) := by crd
abbrev Ro (i t) := on1 i (rotateAboutZ t)
lemma RR (i s t x) : Ro i s (Ro i t x)=Ro i (s+t) x := by funext j; simp only [on1]; /-> j : Fin 3  ⊢ (if j = i then rotateAboutZ s (if j = i then rotateAboutZ t (x j) else x j) else if j = i then rotateAboutZ t (x j) else x j) = if j = i then rotateAboutZ (s + t) (x j) else x j -/ split_ifs <;> simp [rr]
lemma Rc (i j s t x) : Ro i s (Ro j t x)=Ro j t (Ro i s x) := by funext j; simp only [on1]; /-> ⊢ (if j = i then rotateAboutZ s (if j = j✝ then rotateAboutZ t (x j) else x j) else if j = j✝ then rotateAboutZ t (x j) else x j) = if j = j✝ then rotateAboutZ t (if j = i then rotateAboutZ s (x j) else x j) else if j = i then rotateAboutZ s (x j) else x j -/ split_ifs <;> simp [rr,add_comm]
lemma Rn (i t x) : ‖Ro i t x‖=‖x‖ := by
  have (j : Fin 3) : ‖Ro i t x j‖₊=‖x j‖₊ := by ext; simp only [on1]; /-> ⊢ ↑‖if j = i then rotateAboutZ t (x j) else x j‖₊ = ↑‖x j‖₊ -/ split_ifs <;> simp [(isoR t).n]
  simp only [Pi.norm_def,this]
def Eg (f : X → ℝ) (i t) (s : ℝ) := ∀ x, f (Ro i t x)=s*f x
lemma rotB (h : TT f) {i t} (o : Eg f i t (-1)) : -8*NN f≤∫ x, qd f i x := by
  obtain ⟨a,b,c⟩ := spl h i isoF
  --> a : ∀ (s : ℝ), TT (mix f (f ∘ on1 i fl) s)
  --> b : NN f = NN (mix f (f ∘ on1 i fl) 1) + NN (mix f (f ∘ on1 i fl) (-1))
  --> c : ∀ (j : Fin 3), ∫ (x : X), qd f j x = (∫ (x : X), qd (mix f (f ∘ on1 i fl) 1) j x) + ∫ (x : X), qd (mix f (f ∘ on1 i fl) (-1)) j x
  obtain ⟨t,rfl⟩ : ∃ s, t=s+s := ⟨t/2,by ring⟩
  have A := oddB (a 1) i _ _ (sin_sq_add_cos_sq t) fun x e => by
    --> x : X;  e : sin t * (x i).ofLp 0 + cos t * (x i).ofLp 1 = 0  ⊢ mix f (f ∘ on1 i fl) 1 x = 0
    have : on1 i fl x=Ro i (t+t) x := by
      funext j; by_cases k : j=i <;> simp [on1,k]
      --> j : Fin 3;  k : j = i  ⊢ fl (x i) = rotateAboutZ (t + t) (x i)
      have := sin_sq_add_cos_sq t
      --> this : sin t ^ 2 + cos t ^ 2 = 1
      ext k; fin_cases k <;> simp [fl,rotateAboutZ,cos_add,sin_add]
      --> ⊢ (x i).ofLp 0 = (cos t * cos t - sin t * sin t) * (x i).ofLp 0 - (sin t * cos t + cos t * sin t) * (x i).ofLp 1
      · linear_combination 2*sin t*e-x i 0*this
      --> ⊢ -(x i).ofLp 1 = (sin t * cos t + cos t * sin t) * (x i).ofLp 0 + (cos t * cos t - sin t * sin t) * (x i).ofLp 1
      · linear_combination -2*cos t*e+x i 1*this
    simp [mix,this,o x]
  --> A : -8 * NN (mix f (f ∘ on1 i fl) 1) ≤ ∫ (x : X), qd (mix f (f ∘ on1 i fl) 1) i x
  have B := oddB (a (-1)) i 0 1 (by simp) fun x e => by
    --> x : X;  e : 0 * (x i).ofLp 0 + 1 * (x i).ofLp 1 = 0  ⊢ mix f (f ∘ on1 i fl) (-1) x = 0
    simp at e
    --> e : (x i).ofLp 1 = 0
    have : on1 i fl x=x := by
      funext j; by_cases k : j=i <;> simp [on1,k]
      --> j : Fin 3;  k : j = i  ⊢ fl (x i) = x i
      ext k; /-> k : Fin 3  ⊢ (fl (x i)).ofLp k = (x i).ofLp k -/ fin_cases k <;> simp [fl,e]
    simp [mix,this]
  --> B : -8 * NN (mix f (f ∘ on1 i fl) (-1)) ≤ ∫ (x : X), qd (mix f (f ∘ on1 i fl) (-1)) i x
  linarith [c i]
def Mi (t : ℝ) (x : X) : X := fun j => rotateAboutZ t (fl (x j))
structure KK (L R : ℝ) (f : X → ℝ) : Prop where
  t : TT f
  m : ∀ t x, f (Mi t x)= -f x
  l : ∀ i t x, |f (Ro i t x)-f x|≤L*|t|
  s : ∀ x, R<‖x‖ → f x=0
def DD (f : X → ℝ) := (∑ i, ∫ x, qd f i x)-(e0-16)*NN f
def an (n : ℕ) := 2*π/2^n
def Lf (n i) (f : X → ℝ) := (∃ t, Eg f i t (-1)) ∨ Eg f i (an n) 1
lemma Lf.mx {n j} (h : Lf n j f) (i t s) : Lf n j (mix f (f ∘ Ro i t) s) := by
  have H {a b} (e : Eg f j a b) : Eg (mix f (f ∘ Ro i t) s) j a b := fun x => by
    --> a b : ℝ;  e : Eg f j a b;  x : X  ⊢ mix f (f ∘ Ro i t) s (Ro j a x) = b * mix f (f ∘ Ro i t) s x
    simp only [mix,Function.comp]; rw [Rc i j,e,e]; /-> ⊢ 2⁻¹ * (b * f x + s * (b * f (Ro i t x))) = b * (2⁻¹ * (f x + s * f (Ro i t x))) -/ ring
  exact h.imp (fun ⟨a,e⟩ => ⟨a,H e⟩) H
lemma KK.mx {L R i t s} (h : KK L R f) (e : Eg f i (t+t) 1) (S : s=1 ∨ s= -1) : KK L R (mix f (f ∘ Ro i t) s) := by
  refine ⟨(spl h.t i (isoR t)).1 s,fun a x => ?_,fun j a x => ?_,fun x r => ?_⟩ <;> simp only [mix,Function.comp]
  --> a : ℝ;  x : X  ⊢ 2⁻¹ * (f (Mi a x) + s * f (Ro i t (Mi a x))) = -(2⁻¹ * (f x + s * f (Ro i t x)))
  · have : Ro i t (Mi a x)=Ro i (t+t) (Mi a (Ro i t x)) := by
      funext j; by_cases k : j=i <;> simp [on1,Mi,k,rr,fr]
      --> j : Fin 3;  k : j = i  ⊢ rotateAboutZ (t + a) (fl (x i)) = rotateAboutZ (t + t + (a + -t)) (fl (x i))
      congr 1; /-> ⊢ t + a = t + t + (a + -t) -/ ring
    rw [this,e,h.m,h.m]; /-> ⊢ 2⁻¹ * (-f x + s * (1 * -f (Ro i t x))) = -(2⁻¹ * (f x + s * f (Ro i t x))) -/ ring
  --> j : Fin 3;  a : ℝ;  x : X
  --> ⊢ |2⁻¹ * (f (Ro j a x) + s * f (Ro i t (Ro j a x))) - 2⁻¹ * (f x + s * f (Ro i t x))| ≤ L * |a|
  · have A := abs_le.1 (h.l j a x)
    --> A : -(L * |a|) ≤ f (Ro j a x) - f x ∧ f (Ro j a x) - f x ≤ L * |a|
    have B := abs_le.1 (h.l j a (Ro i t x))
    --> B : -(L * |a|) ≤ f (Ro j a (Ro i t x)) - f (Ro i t x) ∧ f (Ro j a (Ro i t x)) - f (Ro i t x) ≤ L * |a|
    rw [Rc i j,abs_le]; /-> ⊢ -(L * |a|) ≤ 2⁻¹ * (f (Ro j a x) + s * f (Ro j a (Ro i t x))) - 2⁻¹ * (f x + s * f (Ro i t x)) ∧ 2⁻¹ * (f (Ro j a x) + s * f (Ro j a (Ro i t x))) - 2⁻¹ * (f x + s * f (Ro i t x)) ≤ L * |a| -/ rcases S with rfl|rfl <;> constructor <;> linarith [A.1,A.2,B.1,B.2]
  --> x : X;  r : R < ‖x‖  ⊢ 2⁻¹ * (f x + s * f (Ro i t x)) = 0
  · simp [h.s x r,h.s (Ro i t x) (by rwa [Rn])]
lemma dyad {L R δ : ℝ} (n : ℕ) (i) (P : (X → ℝ) → Prop) (c : ∀ f t s, P f → P (mix f (f ∘ Ro i t) s))
    (H : ∀ f, KK L R f → P f ∧ Lf n i f → δ≤DD f) : ∀ f, KK L R f → P f → (n+1)*δ≤DD f := by
  have A (k : ℕ) : ∀ m, m+k=n → ∀ f, KK L R f → P f → Eg f i (an m) 1 → (k+1)*δ≤DD f := by
    induction k with
    --> ⊢ ∀ (m : ℕ), m + 0 = n → ∀ (f : X → ℝ), KK L R f → P f → Eg f i (an m) 1 → (↑0 + 1) * δ ≤ DD f
    | zero => rintro m rfl f h p e; /-> m : ℕ;  H : ∀ (f : X → ℝ), KK L R f → P f ∧ Lf (m + 0) i f → δ ≤ DD f;  f : X → ℝ;  h : KK L R f;  p : P f;  e : Eg f i (an m) 1 -/ simpa using H f h ⟨p,.inr e⟩
    | succ k ih =>
      --> ih : ∀ (m : ℕ), m + k = n → ∀ (f : X → ℝ), KK L R f → P f → Eg f i (an m) 1 → (↑k + 1) * δ ≤ DD f
      --> ⊢ ∀ (m : ℕ), m + (k + 1) = n → ∀ (f : X → ℝ), KK L R f → P f → Eg f i (an m) 1 → (↑(k + 1) + 1) * δ ≤ DD f
      intro m hm f h p e
      --> m : ℕ;  hm : m + (k + 1) = n;  f : X → ℝ;  h : KK L R f;  p : P f;  e : Eg f i (an m) 1
      rw [show an m=an (m+1)+an (m+1) by unfold an; ring] at e
      --> e : Eg f i (an (m + 1) + an (m + 1)) 1
      have a := ih (m+1) (by omega) _ (h.mx e (.inl rfl)) (c _ _ _ p) fun x => by simp only [mix,Function.comp,RR,e x]; /-> x : X  ⊢ 2⁻¹ * (f (Ro i (an (m + 1)) x) + 1 * (1 * f x)) = 1 * (2⁻¹ * (f x + 1 * f (Ro i (an (m + 1)) x))) -/ ring
      --> a : (↑k + 1) * δ ≤ DD (mix f (f ∘ Ro i (an (m + 1))) 1)
      have b := H _ (h.mx e (.inr rfl)) ⟨c _ _ _ p,.inl ⟨an (m+1),fun x => by simp only [mix,Function.comp,RR,e x]; /-> x : X  ⊢ 2⁻¹ * (f (Ro i (an (m + 1)) x) + -1 * (1 * f x)) = -1 * (2⁻¹ * (f x + -1 * f (Ro i (an (m + 1)) x))) -/ ring⟩⟩
      --> b : δ ≤ DD (mix f (f ∘ Ro i (an (m + 1))) (-1))
      obtain ⟨-,u,v⟩ := spl h.t i (isoR (an (m+1)))
      --> u : NN f = NN (mix f (f ∘ on1 i (rotateAboutZ (an (m + 1)))) 1) + NN (mix f (f ∘ on1 i (rotateAboutZ (an (m + 1)))) (-1))
      --> v : ∀ (j : Fin 3), ∫ (x : X), qd f j x = (∫ (x : X), qd (mix f (f ∘ on1 i (rotateAboutZ (an (m + 1)))) 1) j x) + ∫ (x : X), qd (mix f (f ∘ on1 i (rotateAboutZ (an (m + 1)))) (-1)) j x
      simp only [DD,Fin.sum_univ_three,Ro] at a b ⊢
      --> a : (↑k + 1) * δ ≤ (((∫ (x : X), qd (mix f (f ∘ on1 i (rotateAboutZ (an (m + 1)))) 1) 0 x) + ∫ (x : X), qd (mix f (f ∘ on1 i (rotateAboutZ (an (m + 1)))) 1) 1 x) + ∫ (x : X), qd (mix f (f ∘ on1 i (rotateAboutZ (an (m + 1)))) 1) 2 x) - (e0 - 16) * NN (mix f (f ∘ on1 i (rotateAboutZ (an (m + 1)))) 1)
      --> b : δ ≤ (((∫ (x : X), qd (mix f (f ∘ on1 i (rotateAboutZ (an (m + 1)))) (-1)) 0 x) + ∫ (x : X), qd (mix f (f ∘ on1 i (rotateAboutZ (an (m + 1)))) (-1)) 1 x) + ∫ (x : X), qd (mix f (f ∘ on1 i (rotateAboutZ (an (m + 1)))) (-1)) 2 x) - (e0 - 16) * NN (mix f (f ∘ on1 i (rotateAboutZ (an (m + 1)))) (-1))
      --> ⊢ (↑(k + 1) + 1) * δ ≤ (((∫ (x : X), qd f 0 x) + ∫ (x : X), qd f 1 x) + ∫ (x : X), qd f 2 x) - (e0 - 16) * NN f
      rw [u]; push_cast; /-> ⊢ (↑k + 1 + 1) * δ ≤ … - (e0 - 16) * (NN (mix f (f ∘ on1 i (rotateAboutZ (an (m + 1)))) 1) + NN (mix f (f ∘ on1 i (rotateAboutZ (an (m + 1)))) (-1))) -/ linarith [v 0,v 1,v 2]
  refine fun f h p => A n 0 (by simp) f h p fun x => ?_
  --> f : X → ℝ;  h : KK L R f;  p : P f;  x : X  ⊢ f (Ro i (an 0) x) = 1 * f x
  rw [one_mul]; congr 1; funext j; by_cases k : j=i <;> simp [on1,k,an]
  --> j : Fin 3;  k : j = i  ⊢ rotateAboutZ (2 * π) (x i) = x i
  crd
lemma pol (y : Space) : ∃ t, rotateAboutZ t (fl y)=y := by
  let z : ℂ := ⟨y 0,y 1⟩
  have a : _=y 0 := Complex.norm_mul_cos_arg z
  --> a : ‖z‖ * cos z.arg = y.ofLp 0
  have b : _=y 1 := Complex.norm_mul_sin_arg z
  --> b : ‖z‖ * sin z.arg = y.ofLp 1
  have := sin_sq_add_cos_sq z.arg
  --> this : sin z.arg ^ 2 + cos z.arg ^ 2 = 1
  use z.arg+z.arg
  --> ⊢ rotateAboutZ (z.arg + z.arg) (fl y) = y
  clear_value z
  ext k; /-> k : Fin 3  ⊢ (rotateAboutZ (z.arg + z.arg) (fl y)).ofLp k = y.ofLp k -/ fin_cases k <;> simp [fl,rotateAboutZ,cos_add,sin_add] <;> grind
lemma tiny {L R n i j} (h : KK L R f) (l : 0≤L) (ne : i≠j) (a : Eg f i (an n) 1) (b : Eg f j (an n) 1) (x) : |f x|≤L*an n := by
  have p : 0<an n := by unfold an; /-> ⊢ 0 < 2 * π / 2 ^ n -/ positivity
  have A {i} (a : Eg f i (an n) 1) (t x) : |f (Ro i t x)-f x|≤L*an n := by
    have : Function.Periodic (fun t => f (Ro i t x)) (an n) := fun t => by simp only []; /-> ⊢ f (Ro i (t + an n) x) = f (Ro i t x) -/ rw [add_comm,←RR,a,one_mul]
    obtain ⟨s,m,e⟩ := this.exists_mem_Ico₀ p t
    --> s : ℝ;  m : s ∈ Set.Ico 0 (an n);  e : f (Ro i t x) = f (Ro i s x)
    rw [e]; refine (h.l _ _ _).trans ?_
    --> ⊢ L * |s| ≤ L * an n
    rw [abs_of_nonneg m.1]; gcongr; /-> ⊢ s ≤ an n -/ exact m.2.le
  choose t T using fun j => pol (x j)
  --> t : Fin 3 → ℝ;  T : ∀ (j : Fin 3), rotateAboutZ (t j) (fl (x j)) = x j
  obtain ⟨k,K⟩ := (by decide : ∀ i j : Fin 3, i≠j → ∃ k, ∀ m, m≠i → m≠j → m=k) i j ne
  --> k : Fin 3;  K : ∀ (m : Fin 3), m ≠ i → m ≠ j → m = k
  have e : Ro i (t i-t k) (Ro j (t j-t k) (Mi (t k) x))=x := by
    funext m; simp only [on1,Mi]; split_ifs with u v v
    --> m : Fin 3;  u : m = i;  v : m = j
    --> ⊢ rotateAboutZ (t i - t k) (rotateAboutZ (t j - t k) (rotateAboutZ (t k) (fl (x m)))) = x m
    · omega
    --> m : Fin 3;  u : m = i;  v : ¬m = j  ⊢ rotateAboutZ (t i - t k) (rotateAboutZ (t k) (fl (x m))) = x m
    · simp [rr,u,T]
    --> m : Fin 3;  u : ¬m = i;  v : m = j  ⊢ rotateAboutZ (t j - t k) (rotateAboutZ (t k) (fl (x m))) = x m
    · simp [rr,v,T]
    --> m : Fin 3;  u : ¬m = i;  v : ¬m = j  ⊢ rotateAboutZ (t k) (fl (x m)) = x m
    · rw [K m u v,T]
  have u := abs_le.1 (A a (t i-t k) (Ro j (t j-t k) (Mi (t k) x)))
  --> u : -(L * an n) ≤ f (Ro i (t i - t k) (Ro j (t j - t k) (Mi (t k) x))) - f (Ro j (t j - t k) (Mi (t k) x)) ∧ f (Ro i (t i - t k) (Ro j (t j - t k) (Mi (t k) x))) - f (Ro j (t j - t k) (Mi (t k) x)) ≤ L * an n
  have v := abs_le.1 (A b (t j-t k) (Mi (t k) x))
  --> v : -(L * an n) ≤ f (Ro j (t j - t k) (Mi (t k) x)) - f (Mi (t k) x) ∧ f (Ro j (t j - t k) (Mi (t k) x)) - f (Mi (t k) x) ≤ L * an n
  rw [e] at u; rw [h.m] at v
  --> u : -(L * an n) ≤ f x - f (Ro j (t j - t k) (Mi (t k) x)) ∧ f x - f (Ro j (t j - t k) (Mi (t k) x)) ≤ L * an n
  --> v : -(L * an n) ≤ f (Ro j (t j - t k) (Mi (t k) x)) - -f x ∧ f (Ro j (t j - t k) (Mi (t k) x)) - -f x ≤ L * an n
  rw [abs_le]; /-> ⊢ -(L * an n) ≤ f x ∧ f x ≤ L * an n -/ constructor <;> linarith [u.1,u.2,v.1,v.2]
lemma KK.pos {L R} (h : KK L R f) (l : 0≤L) : 0≤DD f := by
  let V := volume.real (Metric.closedBall (0:X) R)
  have H (n f) (h : KK L R f) (p : ((True ∧ Lf n 0 f) ∧ Lf n 1 f) ∧ Lf n 2 f) : -100*(V*(L*an n)^2)≤DD f := by
    have S {i j} (a : Eg f i (an n) 1) (b : Eg f j (an n) 1) (ne : i≠j) : NN f≤V*(L*an n)^2 := by
      rw [NN,←setIntegral_eq_integral_of_forall_compl_eq_zero (s:=Metric.closedBall 0 R) (fun x e => by simp [h.s x (by simpa using e)]),mul_comm]
      --> ⊢ ∫ (x : X) in Metric.closedBall 0 R, f x ^ 2 ≤ (L * an n) ^ 2 * V
      exact (le_norm_self _).trans (norm_setIntegral_le_of_norm_le_const measure_closedBall_lt_top fun x _ => by rw [norm_pow]; gcongr; /-> x : X;  x✝ : x ∈ Metric.closedBall 0 R  ⊢ ‖f x‖ ≤ L * an n -/ exact tiny h l ne a b x)
    have o := one0 h.t
    --> o : ∀ (i : Fin 3), e0 * NN f ≤ ∫ (x : X), qd f i x + 0 * (f x ^ 2 * gg ‖x i - ax zA‖)
    simp only [zero_mul,add_zero,e0] at o
    --> o : ∀ (i : Fin 3), -15961 / 625 * NN f ≤ ∫ (x : X), qd f i x
    have := o 0; have := o 1; have := o 2; have := NN0 f
    --> this✝² : -15961 / 625 * NN f ≤ ∫ (x : X), qd f 0 x
    --> this✝¹ : -15961 / 625 * NN f ≤ ∫ (x : X), qd f 1 x;  this✝ : -15961 / 625 * NN f ≤ ∫ (x : X), qd f 2 x
    --> this : 0 ≤ NN f
    have : 0≤V*(L*an n)^2 := by positivity
    simp only [DD,Fin.sum_univ_three,e0]
    --> ⊢ -100 * (V * (L * an n) ^ 2) ≤ (((∫ (x : X), qd f 0 x) + ∫ (x : X), qd f 1 x) + ∫ (x : X), qd f 2 x) - (-15961 / 625 - 16) * NN f
    obtain ⟨⟨⟨-,⟨_,a⟩|a⟩,⟨_,b⟩|b⟩,⟨_,c⟩|c⟩ := p
    --> a : Eg f 0 w✝² (-1);  b : Eg f 1 w✝¹ (-1);  c : Eg f 2 w✝ (-1)
    · linarith [rotB h.t a,rotB h.t b]
    --> a : Eg f 0 w✝¹ (-1);  b : Eg f 1 w✝ (-1);  c : Eg f 2 (an n) 1
    · linarith [rotB h.t a,rotB h.t b]
    --> a : Eg f 0 w✝¹ (-1);  b : Eg f 1 (an n) 1;  c : Eg f 2 w✝ (-1)
    · linarith [rotB h.t a,rotB h.t c]
    --> a : Eg f 0 w✝ (-1);  b : Eg f 1 (an n) 1;  c : Eg f 2 (an n) 1
    · linarith [S b c (by decide)]
    --> a : Eg f 0 (an n) 1;  b : Eg f 1 w✝¹ (-1);  c : Eg f 2 w✝ (-1)
    · linarith [rotB h.t c,rotB h.t b]
    --> a : Eg f 0 (an n) 1;  b : Eg f 1 w✝ (-1);  c : Eg f 2 (an n) 1
    · linarith [S a c (by decide)]
    --> a : Eg f 0 (an n) 1;  b : Eg f 1 (an n) 1;  c : Eg f 2 w✝ (-1)
    all_goals linarith [S a b (by decide)]
  have A (n) := dyad n 0 (fun _ => True) (by simp) (dyad n 1 (fun f => True ∧ Lf n 0 f) (fun _ _ _ p => ⟨p.1,p.2.mx _ _ _⟩) (dyad n 2 (fun f => (True ∧ Lf n 0 f) ∧ Lf n 1 f) (fun _ _ _ p => ⟨⟨p.1.1,p.1.2.mx _ _ _⟩,p.2.mx _ _ _⟩) (H n))) f h trivial
  --> A : ∀ (n : ℕ), (↑n + 1) * ((↑n + 1) * ((↑n + 1) * (-100 * (V * (L * an n) ^ 2)))) ≤ DD f
  have T := ((tendsto_pow_const_div_const_pow_of_one_lt 3 (show (1:ℝ)<2*2 by norm_num)).comp (tendsto_add_atTop_nat 1)).const_mul (-1600*V*L^2*π^2)
  --> T : Tendsto (fun x => -1600 * V * L ^ 2 * π ^ 2 * ((fun n => ↑n ^ 3 / (2 * 2) ^ n) ∘ fun a => a + 1) x) atTop (𝓝 (-1600 * V * L ^ 2 * π ^ 2 * 0))
  rw [mul_zero] at T
  --> T : Tendsto … atTop (𝓝 0)
  refine le_of_tendsto' T fun n => le_trans (le_of_eq ?_) (A n)
  --> n : ℕ
  --> ⊢ -1600 * V * L ^ 2 * π ^ 2 * ((fun n => ↑n ^ 3 / (2 * 2) ^ n) ∘ fun a => a + 1) n = (↑n + 1) * ((↑n + 1) * ((↑n + 1) * (-100 * (V * (L * an n) ^ 2))))
  simp only [Function.comp,an,mul_pow]; push_cast; field_simp; /-> ⊢ -(1600 * V * L ^ 2 * (2 ^ n) ^ 2) = -(V * L ^ 2 * (2 ^ (n + 1)) ^ 2 * 100 * 2 ^ 2) -/ ring
lemma lowS (h : TT f) (a : HasAxialMomentum 0 f) (b : HasSign fl (-1) f) : 0≤DD f := by
  obtain ⟨L,hL⟩ := h.c.lipschitzWith_of_hasCompactSupport h.s (by simp)
  --> L : NNReal;  hL : LipschitzWith L f
  obtain ⟨R,p,hR⟩ := h.s.isBounded.exists_pos_norm_le
  --> R : ℝ;  p : R > 0;  hR : ∀ x ∈ tsupport f, ‖x‖ ≤ R
  obtain ⟨C,hC⟩ := h.cc.c.bounded_above_of_compact_support h.s
  --> C : ℝ;  hC : ∀ (x : X), ‖f x‖ ≤ C
  have s (x) (r : R<‖x‖) : f x=0 := image_eq_zero_of_notMem_tsupport fun e => (hR x e).not_gt r
  refine KK.pos (L:=L*R) ⟨h,fun t x => ?_,fun i t x => ?_,s⟩ (by positivity)
  --> t : ℝ;  x : X  ⊢ f (Mi t x) = -f x
  · have z : f (Mi 0 x)= -f x := by rw [←neg_one_mul,←b x]; congr 1; funext j; /-> j : Fin 3  ⊢ Mi 0 x j = (fl ∘ x) j -/ exact r0 _
    have d (s) : f (Mi (t+s) x)+f (Mi (-t+s) x)=2*f (Mi s x) := by
      have := a t (Mi s x)
      --> this : f (rotateAboutZ t ∘ Mi s x) + f (rotateAboutZ (-t) ∘ Mi s x) = 2 * cos (↑0 * t) * f (Mi s x)
      unfold Mi at *; /-> z : (f fun j => rotateAboutZ 0 (fl (x j))) = -f x;  this : f (rotateAboutZ t ∘ fun j => rotateAboutZ s (fl (x j))) + f (rotateAboutZ (-t) ∘ fun j => rotateAboutZ s (fl (x j))) = 2 * cos (↑0 * t) * f fun j => rotateAboutZ s (fl (x j))  ⊢ ((f fun j => rotateAboutZ (t + s) (fl (x j))) + f fun j => rotateAboutZ (-t + s) (fl (x j))) = 2 * f fun j => rotateAboutZ s (fl (x j)) -/ simpa [Function.comp_def,rr] using this
    have e (n : ℕ) : f (Mi (n*t) x)=f (Mi 0 x)+n*(f (Mi t x)-f (Mi 0 x)) := by
      induction n using Nat.twoStepInduction with
      --> ⊢ f (Mi (↑0 * t) x) = f (Mi 0 x) + ↑0 * (f (Mi t x) - f (Mi 0 x))
      | zero => simp
      --> ⊢ f (Mi (↑1 * t) x) = f (Mi 0 x) + ↑1 * (f (Mi t x) - f (Mi 0 x))
      | one => simp
      | more n u v =>
        --> u : f (Mi (↑n * t) x) = f (Mi 0 x) + ↑n * (f (Mi t x) - f (Mi 0 x))
        --> v : f (Mi (↑(n + 1) * t) x) = f (Mi 0 x) + ↑(n + 1) * (f (Mi t x) - f (Mi 0 x))
        --> ⊢ f (Mi (↑(n + 2) * t) x) = f (Mi 0 x) + ↑(n + 2) * (f (Mi t x) - f (Mi 0 x))
        have := d ((n+1)*t)
        --> this : f (Mi (t + (↑n + 1) * t) x) + f (Mi (-t + (↑n + 1) * t) x) = 2 * f (Mi ((↑n + 1) * t) x)
        rw [show t+(n+1)*t=(n+2)*t by ring,show -t+(n+1)*t=n*t by ring] at this
        --> this : f (Mi ((↑n + 2) * t) x) + f (Mi (↑n * t) x) = 2 * f (Mi ((↑n + 1) * t) x)
        push_cast at *; /-> v : f (Mi ((↑n + 1) * t) x) = f (Mi 0 x) + (↑n + 1) * (f (Mi t x) - f (Mi 0 x))  ⊢ f (Mi ((↑n + 2) * t) x) = f (Mi 0 x) + (↑n + 2) * (f (Mi t x) - f (Mi 0 x)) -/ linarith
    rw [←z]; by_contra ne
    --> ne : ¬f (Mi t x) = f (Mi 0 x)  ⊢ False
    obtain ⟨n,N⟩ := exists_lt_nsmul (norm_sub_pos_iff.2 ne) (C+C)
    --> n : ℕ;  N : C + C < n • ‖f (Mi t x) - f (Mi 0 x)‖
    have := norm_sub_le_of_le (hC (Mi (n*t) x)) (hC (Mi 0 x))
    --> this : ‖f (Mi (↑n * t) x) - f (Mi 0 x)‖ ≤ C + C
    rw [e] at this; simp at this N; /-> this : ↑n * |f (Mi t x) - f (Mi 0 x)| ≤ C + C;  N : C + C < ↑n * |f (Mi t x) - f (Mi 0 x)| -/ linarith
  --> i : Fin 3;  t : ℝ;  x : X  ⊢ |f (Ro i t x) - f x| ≤ ↑L * R * |t|
  · by_cases r : R<‖x‖
    --> r : R < ‖x‖
    · rw [s x r,s _ (by rwa [Rn])]; simp; /-> ⊢ 0 ≤ ↑L * R * |t| -/ positivity
    --> r : ¬R < ‖x‖
    refine (hL.dist_le_mul _ _).trans ?_
    --> ⊢ ↑L * dist (Ro i t x) x ≤ ↑L * R * |t|
    rw [mul_assoc]; gcongr
    --> ⊢ dist (Ro i t x) x ≤ R * |t|
    refine (dist_pi_le_iff (by positivity)).2 fun j => ?_
    --> j : Fin 3  ⊢ dist (Ro i t x j) (x j) ≤ R * |t|
    simp only [on1]; split_ifs
    --> h✝ : j = i  ⊢ dist (rotateAboutZ t (x j)) (x j) ≤ R * |t|
    · have u : ‖x j‖^2≤R^2 := by gcongr; /-> ⊢ ‖x j‖ ≤ R -/ exact (norm_le_pi_norm x j).trans (not_lt.1 r)
      rw [dist_eq_norm,←sq_le_sq₀ (by positivity) (by positivity),nsq]; rw [nsq] at u
      --> u : (x j).ofLp 0 ^ 2 + (x j).ofLp 1 ^ 2 + (x j).ofLp 2 ^ 2 ≤ R ^ 2
      --> ⊢ (rotateAboutZ t (x j) - x j).ofLp 0 ^ 2 + (rotateAboutZ t (x j) - x j).ofLp 1 ^ 2 + (rotateAboutZ t (x j) - x j).ofLp 2 ^ 2 ≤ (R * |t|) ^ 2
      simp [rotateAboutZ,mul_pow]
      --> ⊢ (cos t * (x j).ofLp 0 - sin t * (x j).ofLp 1 - (x j).ofLp 0) ^ 2 + (sin t * (x j).ofLp 0 + cos t * (x j).ofLp 1 - (x j).ofLp 1) ^ 2 ≤ R ^ 2 * t ^ 2
      linear_combination t^2*u+(x j 0^2+x j 1^2)*sin_sq_add_cos_sq t+2*(x j 0^2+x j 1^2)*one_sub_sq_div_two_le_cos (x:=t)+sq_nonneg (t*x j 2)
    --> h✝ : ¬j = i  ⊢ dist (x j) (x j) ≤ R * |t|
    · simp; /-> ⊢ 0 ≤ R * |t| -/ positivity
end
noncomputable section
open MeasureTheory Real Filter Topology
variable {f g : X → ℝ}
def HI {α} [MeasurableSpace α] (μ : Measure α) (f : α → ℝ) (v : ℝ) := Integrable f μ ∧ ∫ x, f x ∂μ=v
section
variable {α : Type} [MeasurableSpace α] {μ : Measure α} {p q : α → ℝ} {v w : ℝ}
lemma HI.add (a : HI μ p v) (b : HI μ q w) : HI μ (fun x => p x+q x) (v+w) := ⟨a.1.add b.1,by rw [integral_add a.1 b.1,a.2,b.2]⟩
lemma HI.mul (a : HI μ p v) (c : ℝ) : HI μ (fun x => c*p x) (c*v) := ⟨a.1.const_mul c,by rw [integral_const_mul,a.2]⟩
lemma HI.cg (a : HI μ p v) (e : ∀ x, p x=q x) (k : v=w) : HI μ q w := by rwa [←funext e,←k]
lemma HI.sum {ι} (s : Finset ι) {p : ι → α → ℝ} {v : ι → ℝ} (h : ∀ i∈s, HI μ (p i) (v i)) : HI μ (fun x => ∑ i∈s, p i x) (∑ i∈s, v i) :=
  ⟨integrable_finset_sum _ fun i m => (h i m).1,(integral_finset_sum _ fun i m => (h i m).1).trans (Finset.sum_congr rfl fun i m => (h i m).2)⟩
lemma HI.mp {β} [MeasurableSpace β] {ν : Measure β} {u : β → α} (a : HI μ p v) (m : MeasurePreserving u ν μ) : HI ν (fun x => p (u x)) v :=
  ⟨m.integrable_comp_of_integrable a.1,by rw [←integral_map m.aemeasurable (by rw [m.map_eq]; exact a.1.1),m.map_eq,a.2]⟩
end
lemma invol {E} [NormedAddCommGroup E] [NormedSpace ℝ E] [MeasurableSpace E] [BorelSpace E] [FiniteDimensional ℝ E] (μ : Measure E) [μ.IsAddHaarMeasure] (u : E → E) (l : IsLinearMap ℝ u) (h : ∀ x, u (u x)=x) : MeasurePreserving u μ μ := by
  let L := l.mk' u
  have e : L.det*L.det=1 := by rw [←map_mul,show L*L=1 from LinearMap.ext h,map_one]
  refine ⟨L.continuous_of_finiteDimensional.measurable,(Measure.map_linearMap_addHaar_eq_smul_addHaar μ (left_ne_zero_of_mul_eq_one e)).trans ?_⟩
  rcases mul_self_eq_one_iff.1 e with e|e <;> simp [e]
lemma CC.rep (h : CC f) (i j : Fin 3) (n : j≠i) : Integrable fun x => f x/‖x i-x j‖ := by
  let u (x : X) : X := fun k => if k=i then x j-x i else x k
  have l : IsLinearMap ℝ u := by constructor <;> intro a b <;> funext k <;> by_cases e : k=i <;> simp [u,e] <;> module
  have v (x) : u (u x)=x := by funext k; /-> k : Fin 3  ⊢ u (u x) k = x k -/ by_cases e : k=i <;> simp [u,e,n]
  have c : Continuous u := (l.mk' u).continuous_of_finiteDimensional
  have s := h.s.comp_homeomorph (⟨⟨u,u,v,v⟩,c,c⟩ : X ≃ₜ X)
  --> s : HasCompactSupport (f ∘ ⇑{ toFun := u, invFun := u, left_inv := v, right_inv := v, continuous_toFun := c, continuous_invFun := c })
  have := (invol volume u l v).integrable_comp_of_integrable (CC.coul (f:=f ∘ u) ⟨h.c.comp c,s⟩ i 0)
  --> this : Integrable ((fun x => (f ∘ u) x / ‖x i - 0‖) ∘ u) volume
  simp only [Function.comp_def,v] at this
  --> this : Integrable (fun x => f x / ‖u x i - 0‖) volume
  simpa [u,norm_sub_rev] using this
lemma aeR (i j : Fin 3) (n : j≠i) : ∀ᵐ x : X, 0<‖x i-x j‖ := by
  filter_upwards [aeL (co i 0-co j 0) (ev i 0) (by simp [ev,n])] with x h
  --> x : X;  h : (co i 0 - co j 0) x ≠ 0
  exact norm_sub_pos_iff.2 fun e => h (by simp [e])
lemma nx : ∀ i : Fin 3, i+1≠i := by decide
def nu := nuclearRepulsion nuclei
def SS (s : ℝ) := (molecule 3 2 nuclei).restrict fun f => PureSpin 2 f ∧ HasAxialMomentum 0 f ∧ HasSign fl s f
lemma enr (h : TT f) (s) : (SS s).energy f=(∑ i, ((∫ x, qd f i x)+∫ x, f x^2/‖x i-x (i+1)‖))+nu*NN f := by
  refine (((HI.sum Finset.univ fun i _ => HI.add ⟨h.q i,rfl⟩ ⟨h.cc.sq.rep i _ (nx i),rfl⟩).add (HI.mul ⟨h.cc.sq.i,rfl⟩ nu)).cg (fun x => ?_) rfl).2
  --> x : X
  --> ⊢ ∑ i, (qd f i x + f x ^ 2 / ‖x i - x (i + 1)‖) + nu * f x ^ 2 = kinetic (SS s).mass f x + (SS s).potential x * f x ^ 2
  change _=kinetic (fun _ => 1) f x+(coulomb [(7,ax zA),(1,ax zB)] x+nu)*_
  --> ⊢ … = kinetic (fun x => 1) f x + (coulomb [(7, ax zA), (1, ax zB)] x + nu) * f x ^ 2
  simp [kinetic,coulomb,qd,dd,ev,Fin.sum_univ_three,show Finset.Iio (0:Fin 3)=∅ by decide,show Finset.Iio (1:Fin 3)={0} by decide,show Finset.Iio (2:Fin 3)={0,1} by decide,norm_sub_rev (x 1) (x 0),norm_sub_rev (x 2) (x 1)]
  ring
lemma stT {s} (h : (SS s).IsState f) : TT f := ⟨h.1.of_le (by simp),h.2.1⟩
lemma lowP (f) (h : (SS 1).IsState f) : 3*e1+nu≤(SS 1).energy f := by
  have t := stT h
  --> t : TT f
  have n : NN f=1 := h.2.2.2
  have a (i) := one1 t i
  --> a : ∀ (i : Fin 3), e1 * NN f ≤ ∫ (x : X), qd f i x + 2 * (f x ^ 2 * gg ‖x i - ax zA‖)
  simp only [integral_add (t.q _) ((t.g _).const_mul 2),integral_const_mul,n] at a
  --> a : ∀ (i : Fin 3), e1 * 1 ≤ (∫ (a : X), qd f i a) + 2 * ∫ (a : X), f a ^ 2 * gg ‖a i - ax zA‖
  have b (i : Fin 3) := integral_mono_ae ((t.g i).add (t.g (i+1))) (t.cc.sq.rep i _ (nx i)) (by
    --> i : Fin 3
    --> ⊢ ((fun x => f x ^ 2 * gg ‖x i - ax zA‖) + fun x => f x ^ 2 * gg ‖x (i + 1) - ax zA‖) ≤ᵐ[volume] fun x => f x ^ 2 / ‖x i - x (i + 1)‖
    filter_upwards [aeR i _ (nx i)] with x p
    --> x : X;  p : 0 < ‖x i - x (i + 1)‖  ⊢ … x ≤ f x ^ 2 / ‖x i - x (i + 1)‖
    rw [Pi.add_apply,←mul_add,div_eq_mul_one_div]; gcongr
    --> ⊢ gg ‖x i - ax zA‖ + gg ‖x (i + 1) - ax zA‖ ≤ 1 / ‖x i - x (i + 1)‖
    have u := dist_triangle_right (x i) (x (i+1)) (ax zA)
    --> u : dist (x i) (x (i + 1)) ≤ dist (x i) (ax zA) + dist (x (i + 1)) (ax zA)
    simp only [dist_eq_norm] at u
    --> u : ‖x i - x (i + 1)‖ ≤ ‖x i - ax zA‖ + ‖x (i + 1) - ax zA‖
    have v : 4.4-4.84*‖x i-x (i+1)‖≤1/‖x i-x (i+1)‖ := by rw [le_div_iff₀ p]; /-> ⊢ (4.4 - 4.84 * ‖x i - x (i + 1)‖) * ‖x i - x (i + 1)‖ ≤ 1 -/ linarith [sq_nonneg (2.2*‖x i-x (i+1)‖-1)]
    simp only [gg,max_def]; /-> ⊢ ((if 2.2 - 4.84 * ‖x i - ax zA‖ ≤ -2.2 then -2.2 else 2.2 - 4.84 * ‖x i - ax zA‖) + if 2.2 - 4.84 * ‖x (i + 1) - ax zA‖ ≤ -2.2 then -2.2 else 2.2 - 4.84 * ‖x (i + 1) - ax zA‖) ≤ 1 / ‖x i - x (i + 1)‖ -/ split_ifs <;> linarith [one_div_pos.2 p,norm_nonneg (x i-ax zA),norm_nonneg (x (i+1)-ax zA)])
  --> b : ∀ (i : Fin 3), ∫ (x : X), ((fun x => f x ^ 2 * gg ‖x i - ax zA‖) + fun x => f x ^ 2 * gg ‖x (i + 1) - ax zA‖) x ≤ ∫ (x : X), f x ^ 2 / ‖x i - x (i + 1)‖
  simp only [integral_add' (t.g _) (t.g _)] at b
  --> b : ∀ (i : Fin 3), (∫ (x : X), f x ^ 2 * gg ‖x i - ax zA‖) + ∫ (x : X), f x ^ 2 * gg ‖x (i + 1) - ax zA‖ ≤ …
  have b0 := b 0; have b1 := b 1; have b2 := b 2
  --> b0 : (∫ (x : X), f x ^ 2 * gg ‖x 0 - ax zA‖) + ∫ (x : X), f x ^ 2 * gg ‖x (0 + 1) - ax zA‖ ≤ ∫ (x : X), f x ^ 2 / ‖x 0 - x (0 + 1)‖
  --> b1 : (∫ (x : X), f x ^ 2 * gg ‖x 1 - ax zA‖) + ∫ (x : X), f x ^ 2 * gg ‖x (1 + 1) - ax zA‖ ≤ ∫ (x : X), f x ^ 2 / ‖x 1 - x (1 + 1)‖
  --> b2 : (∫ (x : X), f x ^ 2 * gg ‖x 2 - ax zA‖) + ∫ (x : X), f x ^ 2 * gg ‖x (2 + 1) - ax zA‖ ≤ ∫ (x : X), f x ^ 2 / ‖x 2 - x (2 + 1)‖
  rw [enr t,n,Fin.sum_univ_three]
  --> ⊢ 3 * e1 + nu ≤ ((∫ (x : X), qd f 0 x) + ∫ (x : X), f x ^ 2 / ‖x 0 - x (0 + 1)‖) + ((∫ (x : X), qd f 1 x) + ∫ (x : X), f x ^ 2 / ‖x 1 - x (1 + 1)‖) + ((∫ (x : X), qd f 2 x) + ∫ (x : X), f x ^ 2 / ‖x 2 - x (2 + 1)‖) + nu * 1
  simp only [Fin.reduceAdd] at b0 b1 b2 ⊢
  --> b0 : … + ∫ (x : X), f x ^ 2 * gg ‖x 1 - ax zA‖ ≤ ∫ (x : X), f x ^ 2 / ‖x 0 - x 1‖
  --> b1 : … + ∫ (x : X), f x ^ 2 * gg ‖x 2 - ax zA‖ ≤ ∫ (x : X), f x ^ 2 / ‖x 1 - x 2‖
  --> b2 : … + ∫ (x : X), f x ^ 2 * gg ‖x 0 - ax zA‖ ≤ ∫ (x : X), f x ^ 2 / ‖x 2 - x 0‖
  --> ⊢ 3 * e1 + nu ≤ ((∫ (x : X), qd f 0 x) + ∫ (x : X), f x ^ 2 / ‖x 0 - x 1‖) + ((∫ (x : X), qd f 1 x) + ∫ (x : X), f x ^ 2 / ‖x 1 - x 2‖) + ((∫ (x : X), qd f 2 x) + ∫ (x : X), f x ^ 2 / ‖x 2 - x 0‖) + nu * 1
  linarith [a 0,a 1,a 2]
lemma lowM (f) (h : (SS (-1)).IsState f) : e0-16+nu≤(SS (-1)).energy f := by
  have n : NN f=1 := h.2.2.2
  have a := lowS (stT h) h.2.2.1.2.2.1 h.2.2.1.2.2.2
  --> a : 0 ≤ DD f
  have : 0≤∑ i : Fin 3, ∫ x, f x^2/‖x i-x (i+1)‖ := by positivity
  rw [DD,n] at a
  --> a : 0 ≤ (∑ i, ∫ (x : X), qd f i x) - (e0 - 16) * 1
  rw [enr (stT h),n,Finset.sum_add_distrib]; /-> ⊢ e0 - 16 + nu ≤ ((∑ x, ∫ (x_1 : X), qd f x x_1) + ∑ x, ∫ (x_1 : X), f x_1 ^ 2 / ‖x_1 x - x_1 (x + 1)‖) + nu * 1 -/ linarith
def VV (i : Fin 3) (x : X) := -7/‖x i-ax zA‖+1/‖x i-x (i+1)‖-1+4/27*‖x i-ax zB‖^2
def uq (f : X → ℝ) (i) := (∑ k, ∫ x, dd f i k x^2)/2+∫ x, f x^2*VV i x
lemma enu (h : TT f) (s) : (SS s).energy f≤(∑ i, uq f i)+nu*NN f := by
  rw [enr h]; gcongr with i
  --> i : Fin 3;  a✝ : i ∈ Finset.univ
  --> ⊢ (∫ (x : X), qd f i x) + ∫ (x : X), f x ^ 2 / ‖x i - x (i + 1)‖ ≤ uq f i
  have r := h.cc.sq.rep i _ (nx i)
  --> r : Integrable (fun x => f x ^ 2 / ‖x i - x (i + 1)‖) volume
  have I : Integrable fun x => f x^2*VV i x := ((((h.cc.sq.coul i (ax zA)).const_mul (-7)).fun_add r).fun_add (h.cc.sq.mul (g:=fun x => -1+4/27*‖x i-ax zB‖^2) (by fun_prop)).i).congr (ae_of_all _ fun x => by simp only [VV]; /-> x : X  ⊢ -7 * (f x ^ 2 / ‖x i - ax zA‖) + f x ^ 2 / ‖x i - x (i + 1)‖ + f x ^ 2 * (-1 + 4 / 27 * ‖x i - ax zB‖ ^ 2) = f x ^ 2 * (-7 / ‖x i - ax zA‖ + 1 / ‖x i - x (i + 1)‖ - 1 + 4 / 27 * ‖x i - ax zB‖ ^ 2) -/ ring)
  rw [uq,←integral_finset_sum _ fun k _ => (h.d i k).sq.i,←integral_div,←integral_add (h.k i) I,←integral_add (h.q i) r]
  --> ⊢ ∫ (a : X), qd f i a + f a ^ 2 / ‖a i - a (i + 1)‖ ≤ ∫ (a : X), (∑ k, dd f i k a ^ 2) / 2 + f a ^ 2 * VV i a
  refine integral_mono_ae ((h.q i).add r) ((h.k i).add I) ?_
  --> ⊢ (fun a => …) ≤ᵐ[volume] fun a => …
  filter_upwards [aeU zB i] with x ⟨p,_⟩
  --> x : X;  p : 0 < ‖x i - ax zB‖;  right✝ : un zB i 0 x ^ 2 + un zB i 1 x ^ 2 + un zB i 2 x ^ 2 = 1
  --> ⊢ qd f i x + f x ^ 2 / ‖x i - x (i + 1)‖ ≤ (∑ k, dd f i k x ^ 2) / 2 + f x ^ 2 * VV i x
  simp only [qd,VV]; generalize ‖x i-ax zB‖=b at *
  --> b : ℝ;  p : 0 < b
  --> ⊢ (∑ k, dd f i k x ^ 2) / 2 - 7 * (f x ^ 2 / ‖x i - ax zA‖) - f x ^ 2 / b + f x ^ 2 / ‖x i - x (i + 1)‖ ≤ (∑ k, dd f i k x ^ 2) / 2 + f x ^ 2 * (-7 / ‖x i - ax zA‖ + 1 / ‖x i - x (i + 1)‖ - 1 + 4 / 27 * b ^ 2)
  have : 1-4/27*b^2≤1/b := by rw [le_div_iff₀ p]; /-> ⊢ (1 - 4 / 27 * b ^ 2) * b ≤ 1 -/ linarith [show 0≤(b-3/2)^2*(b+3) by positivity]
  linear_combination f x^2*this
lemma ddm (a : Differentiable ℝ f) (b : Differentiable ℝ g) (i k x) : dd (fun x => f x*g x) i k x=dd f i k x*g x+f x*dd g i k x := by
  simpa using (lineD (a.fun_mul b) x i k 0).unique ((lineD a x i k 0).mul (lineD b x i k 0))
def rad (x : X) := ∑ i, ‖x i‖^2
lemma alw {s} (h : (SS s).Allowed f) (b : ℝ → ℝ) : (SS s).Allowed fun x => b (rad x)*f x := by
  have p (x : X) (e : Equiv.Perm (Fin 3)) : rad (x ∘ e)=rad x := Equiv.sum_comp e fun i => ‖x i‖^2
  have q {u} (U : Iso u) (x : X) : rad (u ∘ x)=rad x := by simp [rad,U.n]
  refine ⟨fun i j a b x => ?_,fun j a x => ?_,fun t x => ?_,fun x => ?_⟩ <;> simp only [p,q isoF,q (isoR _)]
  --> i j : Fin 3;  a : i ≠ j;  b : ↑i < 2 ↔ ↑j < 2;  x : Fin 3 → Space
  --> ⊢ b✝ (rad x) * f (x ∘ ⇑(Equiv.swap i j)) = -(b✝ (rad x) * f x)
  · rw [h.1 i j a b]; /-> ⊢ b✝ (rad x) * -f x = -(b✝ (rad x) * f x) -/ ring
  --> j : Fin 3;  a : 2 ≤ ↑j;  x : Fin 3 → Space
  --> ⊢ b (rad x) * f x = ∑ x_1 with ↑x_1 < 2, b (rad x) * f (x ∘ ⇑(Equiv.swap x_1 j))
  · rw [←Finset.mul_sum,←h.2.1 j a]
  --> t : ℝ;  x : Fin 3 → Space
  --> ⊢ b (rad x) * f (rotateAboutZ t ∘ x) + b (rad x) * f (rotateAboutZ (-t) ∘ x) = 2 * cos (↑0 * t) * (b (rad x) * f x)
  · rw [←mul_add,h.2.2.1]; /-> ⊢ b (rad x) * (2 * cos (↑0 * t) * f x) = 2 * cos (↑0 * t) * (b (rad x) * f x) -/ ring
  --> x : Fin 3 → Space  ⊢ b (rad x) * f (fl ∘ x) = s * (b (rad x) * f x)
  · rw [h.2.2.2]; /-> ⊢ b (rad x) * (s * f x) = s * (b (rad x) * f x) -/ ring
lemma upc {s B} (lo : ∀ f, (SS s).IsState f → B≤(SS s).energy f) (c : ContDiff ℝ (⊤:ℕ∞) f) (k : HasCompactSupport f) (a : (SS s).Allowed f) (p : 0<NN f) : (SS s).groundEnergy≤(∑ i, uq f i)/NN f+nu := by
  obtain ⟨r,e⟩ : ∃ r : ℝ, r^2=(NN f)⁻¹ := ⟨_,sq_sqrt (by positivity)⟩
  have n : NN (fun x => r*f x)=1 := by rw [NN]; simp only [mul_pow,integral_const_mul,e]; /-> ⊢ (NN f)⁻¹ * ∫ (a : X), f a ^ 2 = 1 -/ exact inv_mul_cancel₀ p.ne'
  have S : (SS s).IsState fun x => r*f x := ⟨contDiff_const.mul c,k.mul_left (f:=fun _ => r),alw a fun _ => r,n⟩
  refine (csInf_le ⟨B,Set.forall_mem_image.2 lo⟩ (Set.mem_image_of_mem _ S)).trans ((enu (stT S) s).trans_eq ?_)
  --> ⊢ (∑ i, uq (fun x => r * f x) i + nu * NN fun x => r * f x) = (∑ i, uq f i) / NN f + nu
  have d (i k x) : dd (fun x => r*f x) i k x=r*dd f i k x := by rw [ddm (differentiable_const r) (c.differentiable (by simp))]; /-> ⊢ dd (fun x => r) i k x * f x + r * dd f i k x = r * dd f i k x -/ simp [dd]
  simp only [n,uq,d,mul_pow,mul_assoc,integral_const_mul,e,Fin.sum_univ_three]; ring
lemma domi (b : CC g) (h : Integrable f) (e : ℝ) : Integrable fun x => g (e•x)*f x := by
  obtain ⟨C,c⟩ := b.c.bounded_above_of_compact_support b.s
  --> C : ℝ;  c : ∀ (x : X), ‖g x‖ ≤ C
  exact h.bdd_mul (b.c.comp (continuous_const_smul e)).aestronglyMeasurable (ae_of_all _ fun _ => c _)
def sm (g f : X → ℝ) (e : ℝ) := ∫ x, g (e•x)*f x
lemma domc (b : CC g) (h : Integrable f) : Tendsto (sm g f) (𝓝 0) (𝓝 (g 0*∫ x, f x)) := by
  obtain ⟨C,c⟩ := b.c.bounded_above_of_compact_support b.s
  --> C : ℝ;  c : ∀ (x : X), ‖g x‖ ≤ C
  have := b.c
  --> this : Continuous g
  refine Continuous.tendsto' ?_ _ _ (by simp [sm,integral_const_mul])
  --> ⊢ Continuous (sm g f)
  exact continuous_of_dominated (fun e => (domi b h e).1) (fun e => ae_of_all _ fun x => by rw [norm_mul]; gcongr; exact c _) (h.norm.const_mul C) (ae_of_all _ fun x => by fun_prop)
lemma upper {s B N} {K : Fin 3 → Fin 3 → ℝ} {V : Fin 3 → ℝ} (lo : ∀ f, (SS s).IsState f → B≤(SS s).energy f) (c : ContDiff ℝ (⊤:ℕ∞) f) (a : (SS s).Allowed f)
    (n : HI volume (fun x => f x^2) N) (p : 0<N) (hk : ∀ i k, HI volume (fun x => dd f i k x^2) (K i k)) (hv : ∀ i, HI volume (fun x => f x^2*VV i x) (V i)) : (SS s).groundEnergy≤(∑ i, ((∑ k, K i k)/2+V i))/N+nu := by
  let b (x : X) := smoothTransition (1-rad x)
  have bc : ContDiff ℝ (⊤:ℕ∞) b := smoothTransition.contDiff.comp (contDiff_const.sub (ContDiff.sum fun i _ => (contDiff_apply ℝ Space i).norm_sq ℝ))
  have b0 : b 0=1 := by simp [b,rad]
  have t : TT b := ⟨bc.of_le (by simp),HasCompactSupport.intro (isCompact_closedBall 0 1) fun x h => smoothTransition.zero_of_nonpos (by
    --> x : X;  h : x ∉ Metric.closedBall 0 1  ⊢ 1 - rad x ≤ 0
    contrapose! h
    --> h : 0 < 1 - rad x  ⊢ x ∈ Metric.closedBall 0 1
    rw [mem_closedBall_zero_iff,pi_norm_le_iff_of_nonneg zero_le_one]; intro i
    --> i : Fin 3  ⊢ ‖x i‖ ≤ 1
    have : ‖x i‖^2≤rad x := Finset.single_le_sum (fun j _ => sq_nonneg ‖x j‖) (Finset.mem_univ i)
    nlinarith)⟩
  have al (e : ℝ) : (SS s).Allowed fun x => b (e•x)*f x := by
    simpa [b,rad,norm_smul,mul_pow,←Finset.mul_sum] using alw a fun r => smoothTransition (1-e^2*r)
  clear_value b
  have be (e : ℝ) : ContDiff ℝ (⊤:ℕ∞) fun x => b (e•x) := bc.comp (contDiff_const_smul e)
  have A : Tendsto (fun e : ℝ => NN fun x => b (e•x)*f x) (𝓝 0) (𝓝 N) := by
    have := domc t.cc.sq n.1
    --> this : Tendsto (sm (fun x => b x ^ 2) fun x => f x ^ 2) (𝓝 0) (𝓝 (b 0 ^ 2 * ∫ (x : X), f x ^ 2))
    unfold sm at this; /-> this : Tendsto (fun e => ∫ (x : X), (fun x => b x ^ 2) (e • x) * (fun x => f x ^ 2) x) (𝓝 0) (𝓝 (b 0 ^ 2 * ∫ (x : X), f x ^ 2)) -/ simpa [NN,mul_pow,b0,n.2] using this
  have U (i) : Tendsto (fun e : ℝ => uq (fun x => b (e•x)*f x) i) (𝓝 0) (𝓝 ((∑ k, K i k)/2+V i)) := by
    refine ((tendsto_finset_sum _ fun k _ => ?_).div_const 2).add ?_
    --> k : Fin 3;  x✝ : k ∈ Finset.univ
    --> ⊢ Tendsto (fun e => ∫ (x : X), dd (fun x => b (e • x) * f x) i k x ^ 2) (𝓝 0) (𝓝 (K i k))
    · have cd : Continuous (dd f i k) := (c.continuous_fderiv (by simp)).clm_apply continuous_const
      have I : Integrable fun x => f x*dd f i k x := ((memLp_two_iff_integrable_sq c.continuous.aestronglyMeasurable).2 n.1).integrable_mul ((memLp_two_iff_integrable_sq cd.aestronglyMeasurable).2 (hk i k).1)
      have m := t.cc.mul (t.d i k).c
      --> m : CC fun x => b x * dd b i k x
      have T := ((domc t.cc.sq (hk i k).1).add ((tendsto_id.const_mul 2).mul (domc m I))).add ((tendsto_id.pow 2).mul (domc (t.d i k).sq n.1))
      --> T : Tendsto (fun x => sm (fun x => b x ^ 2) (fun x => dd f i k x ^ 2) x + 2 * id x * sm (fun x => b x * dd b i k x) (fun x => f x * dd f i k x) x + id x ^ 2 * sm (fun x => dd b i k x ^ 2) (fun x => f x ^ 2) x) (𝓝 0) (𝓝 ((b 0 ^ 2 * ∫ (x : X), dd f i k x ^ 2) + 2 * 0 * (b 0 * dd b i k 0 * ∫ (x : X), f x * dd f i k x) + 0 ^ 2 * (dd b i k 0 ^ 2 * ∫ (x : X), f x ^ 2)))
      simp [b0,(hk i k).2] at T
      --> T : Tendsto (fun x => … + 2 * x * … + x ^ 2 * …) (𝓝 0) (𝓝 (K i k))
      refine T.congr fun e => Eq.symm ?_
      --> e : ℝ
      --> ⊢ … = sm (fun x => b x ^ 2) (fun x => dd f i k x ^ 2) e + 2 * e * sm (fun x => b x * dd b i k x) (fun x => f x * dd f i k x) e + e ^ 2 * sm (fun x => dd b i k x ^ 2) (fun x => f x ^ 2) e
      refine (((HI.add ⟨domi t.cc.sq (hk i k).1 e,rfl⟩ (HI.mul ⟨domi m I e,rfl⟩ (2*e))).add (HI.mul ⟨domi (t.d i k).sq n.1 e,rfl⟩ (e^2))).cg (fun x => ?_) rfl).2
      --> x : X
      --> ⊢ b (e • x) ^ 2 * dd f i k x ^ 2 + 2 * e * (b (e • x) * dd b i k (e • x) * (f x * dd f i k x)) + e ^ 2 * (dd b i k (e • x) ^ 2 * f x ^ 2) = …
      have : dd (fun x => b (e•x)) i k x=e*dd b i k (e•x) := by simp [dd,fderiv_comp_smul]
      rw [ddm ((be e).differentiable (by simp)) (c.differentiable (by simp)),this]; /-> ⊢ … = (e * dd b i k (e • x) * f x + b (e • x) * dd f i k x) ^ 2 -/ ring
    --> ⊢ Tendsto (fun e => ∫ (x : X), (fun x => b (e • x) * f x) x ^ 2 * VV i x) (𝓝 0) (𝓝 (V i))
    · have := domc t.cc.sq (hv i).1
      --> this : Tendsto (sm (fun x => b x ^ 2) fun x => f x ^ 2 * VV i x) (𝓝 0) (𝓝 (b 0 ^ 2 * ∫ (x : X), f x ^ 2 * VV i x))
      unfold sm at this; /-> this : Tendsto (fun e => ∫ (x : X), (fun x => b x ^ 2) (e • x) * (fun x => f x ^ 2 * VV i x) x) (𝓝 0) … -/ simpa [mul_pow,mul_assoc,b0,(hv i).2] using this
  refine ge_of_tendsto ((((tendsto_finset_sum Finset.univ fun i _ => U i).div A p.ne').add_const nu).mono_left (nhdsWithin_le_nhds (s:={0}ᶜ))) ?_
  --> ⊢ ∀ᶠ (c : ℝ) in 𝓝[≠] 0, (SS s).groundEnergy ≤ ((fun b_1 => ∑ c, uq (fun x => b (b_1 • x) * f x) c) / fun e => NN fun x => b (e • x) * f x) c + nu
  filter_upwards [self_mem_nhdsWithin,(A.eventually_const_lt p).filter_mono nhdsWithin_le_nhds] with e u v
  --> e : ℝ;  u : e ∈ {0}ᶜ;  v : 0 < NN fun x => b (e • x) * f x  ⊢ (SS s).groundEnergy ≤ … e + nu
  exact upc lo ((be e).mul c) (t.s.comp_smul u).mul_right (al e) v
end
noncomputable section
open MeasureTheory Real Filter Topology Numerics
open Finset (range)
def oo (n : ℕ) (p y : ℝ) := y^n*exp (-p*y^2)
lemma ood (n p y) : HasDerivAt (oo n p) (n*oo (n-1) p y+(-2*p)*oo (n+1) p y) y :=
  ((hasDerivAt_pow n y).fun_mul ((hasDerivAt_pow 2 y).const_mul (-p)).exp).congr_deriv (by simp [oo]; ring)
lemma ooi {n p} (h : 0<p) (l : n≤4) : HI volume (oo n p) (zz p*mo n p) := by
  have I (n) : Integrable (oo n p) := by
    unfold oo; /-> ⊢ Integrable (fun y => y ^ n * rexp (-p * y ^ 2)) volume -/ simpa using integrable_rpow_mul_exp_neg_mul_sq h (s:=n) (by linarith [n.cast_nonneg (α:=ℝ)])
  have R (n) : ∫ y, oo (n+1) p y=n/(2*p)*∫ y, oo (n-1) p y := by
    have a := (HI.mul ⟨I (n-1),rfl⟩ n).add (HI.mul ⟨I (n+1),rfl⟩ (-2*p))
    --> a : HI volume (fun x => ↑n * oo (n - 1) p x + -2 * p * oo (n + 1) p x) ((↑n * ∫ (x : ℝ), oo (n - 1) p x) + -2 * p * ∫ (x : ℝ), oo (n + 1) p x)
    have := a.2.symm.trans (integral_eq_zero_of_hasDerivAt_of_integrable (ood n p) a.1 (I n))
    --> this : (↑n * ∫ (x : ℝ), oo (n - 1) p x) + -2 * p * ∫ (x : ℝ), oo (n + 1) p x = 0
    field_simp; /-> ⊢ (∫ (y : ℝ), oo (n + 1) p y) * 2 * p = ↑n * ∫ (y : ℝ), oo (n - 1) p y -/ linarith
  have Z : ∫ y, oo 0 p y=zz p := by simpa [oo,zz] using integral_gaussian p
  refine ⟨I n,?_⟩
  --> ⊢ ∫ (x : ℝ), oo n p x = zz p * mo n p
  interval_cases n <;> simp [R,Z,mo] <;> ring
lemma HI.pi {α} [MeasureSpace α] [SigmaFinite (volume : Measure α)] {f : Fin 3 → α → ℝ} {v : Fin 3 → ℝ} (h : ∀ i, HI volume (f i) (v i)) : HI volume (fun x : Fin 3 → α => ∏ i, f i (x i)) (∏ i, v i) := …  -- left out, as it's much like another proof
def yy (x : X) (k i : Fin 3) := (x i-ax zA) k
lemma ymp : MeasurePreserving yy := by
  have a : MeasurePreserving fun (x : X) i k => yy x k i := volume_preserving_pi fun _ => (PiLp.volume_preserving_ofLp (Fin 3)).comp (measurePreserving_sub_right volume (ax zA))
  have : (volume : Measure (Fin 3 → Fin 3 → ℝ)).IsAddHaarMeasure := Measure.pi.isAddHaarMeasure _
  exact (invol volume (fun (x : Fin 3 → Fin 3 → ℝ) i k => x k i) ⟨fun _ _ => rfl,fun _ _ => rfl⟩ fun _ => rfl).comp a
set_option maxHeartbeats 2000000
lemma coup {a b c : ℕ} {p q r : ℝ} (A : a≤2) (B : b≤2) (C : c≤2) (hp : 0<p) (hq : 0<q) (hr : 0<r) (e t : ℝ) :
    HI volume (fun y : Fin 3 → ℝ => oo a p (y 0)*oo b q (y 1)*oo c r (y 2)*exp (-t^2*(y 0-e*y 1)^2))
    ((∑ d∈range 3, zz p*zz q*zz r*mo c r*cf a b p q e d*(t^2/(1+(1/p+e^2/q)*t^2))^d)/√(1+(1/p+e^2/q)*t^2)) := by
  let P := p+t^2
  let Q := q+e^2*t^2*p/P
  let s := e*t^2/P
  have hP : 0<P := by positivity
  have hQ : 0<Q := by positivity
  have m := invol volume (fun y : Fin 3 → ℝ => ![s*y 1-y 0,y 1,y 2]) ⟨fun _ _ => by crd,fun _ _ => by crd⟩ fun _ => by crd
  --> m : MeasurePreserving (fun y => ![s * y 1 - y 0, y 1, y 2]) volume volume
  have H (d) (h : d∈range (a+1)) := (HI.pi fun i => ooi (n:=![d,a-d+b,c] i) (p:=![P,Q,r] i) (by fin_cases i <;> assumption) (by simp at h; fin_cases i <;> simp <;> omega)).mul ((-1)^d*s^(a-d)*a.choose d)
  --> H : ∀ d ∈ range (a + 1), HI volume (fun x => (-1) ^ d * s ^ (a - d) * ↑(a.choose d) * ∏ i, oo (![d, a - d + b, c] i) (![P, Q, r] i) (x i)) ((-1) ^ d * s ^ (a - d) * ↑(a.choose d) * ∏ i, zz (![P, Q, r] i) * mo (![d, a - d + b, c] i) (![P, Q, r] i))
  refine ((HI.sum _ H).mp m).cg (fun y => ?_) ?_ <;> clear H m
  --> y : Fin 3 → ℝ
  --> ⊢ ∑ i ∈ range (a + 1), (-1) ^ i * s ^ (a - i) * ↑(a.choose i) * ∏ i_1, oo (![i, a - i + b, c] i_1) (![P, Q, r] i_1) (![s * y 1 - y 0, y 1, y 2] i_1) = …
  · have E : exp (-t^2*(y 0-e*y 1)^2)=exp (-P*(s*y 1-y 0)^2)*exp (-Q*y 1^2)/exp (-p*y 0^2)/exp (-q*y 1^2) := by
      simp only [←exp_add,←exp_sub,P,Q,s]; congr 1; field_simp; /-> ⊢ -(t ^ 2 * (y 0 - e * y 1) ^ 2 * (p + t ^ 2)) = -(t ^ 2 * e * y 1 - y 0 * (p + t ^ 2)) ^ 2 + -(y 1 ^ 2 * ((p + t ^ 2) * q + t ^ 2 * e ^ 2 * p)) - -(y 0 ^ 2 * p * (p + t ^ 2)) - -(y 1 ^ 2 * (p + t ^ 2) * q) -/ ring
    rw [E]; clear_value s Q P
    --> ⊢ … = … * (rexp (-P * (s * y 1 - y 0) ^ 2) * rexp (-Q * y 1 ^ 2) / rexp (-p * y 0 ^ 2) / rexp (-q * y 1 ^ 2))
    interval_cases a <;> simp [Finset.sum_range_succ,Fin.prod_univ_three,oo] <;> field_simp <;> ring
  --> ⊢ ∑ i ∈ range (a + 1), (-1) ^ i * s ^ (a - i) * ↑(a.choose i) * ∏ i_1, zz (![P, Q, r] i_1) * mo (![i, a - i + b, c] i_1) (![P, Q, r] i_1) = … / √(1 + (1 / p + e ^ 2 / q) * t ^ 2)
  · have z : 0<zz P := by unfold zz; /-> ⊢ 0 < √(π / P) -/ positivity
    have E : zz Q=zz p*zz q/√(1+(1/p+e^2/q)*t^2)/zz P := by
      unfold zz
      --> ⊢ √(π / Q) = √(π / p) * √(π / q) / √(1 + (1 / p + e ^ 2 / q) * t ^ 2) / √(π / P)
      rw [←sqrt_mul (by positivity),←sqrt_div (by positivity),←sqrt_div (by positivity)]; congr 1
      --> ⊢ π / Q = π / p * (π / q) / (1 + (1 / p + e ^ 2 / q) * t ^ 2) / (π / P)
      simp only [Q,P]; field_simp; /-> ⊢ q * p + t ^ 2 * (q + e ^ 2 * p) = q * (p + t ^ 2) + e ^ 2 * t ^ 2 * p -/ ring
    have w : 0<√(1+(1/p+e^2/q)*t^2) := by positivity
    generalize √(1+(1/p+e^2/q)*t^2)=W at *
    --> W : ℝ;  E : zz Q = zz p * zz q / W / zz P;  w : 0 < W
    --> ⊢ ∑ i ∈ range (a + 1), (-1) ^ i * s ^ (a - i) * ↑(a.choose i) * ∏ i_1, zz (![P, Q, r] i_1) * mo (![i, a - i + b, c] i_1) (![P, Q, r] i_1) = (∑ d ∈ range 3, zz p * zz q * zz r * mo c r * cf a b p q e d * (t ^ 2 / (1 + (1 / p + e ^ 2 / q) * t ^ 2)) ^ d) / W
    simp only [Fin.prod_univ_three,Matrix.cons_val,E]
    --> ⊢ ∑ x ∈ range (a + 1), (-1) ^ x * s ^ (a - x) * ↑(a.choose x) * (zz P * mo x P * (zz p * zz q / W / zz P * mo (a - x + b) Q) * (zz r * mo c r)) = …
    generalize zz P=Z at *
    --> Z : ℝ;  z : 0 < Z;  E : zz Q = zz p * zz q / W / Z
    --> ⊢ ∑ x ∈ range (a + 1), … * (Z * mo x P * (zz p * zz q / W / Z * mo (a - x + b) Q) * (zz r * mo c r)) = …
    interval_cases a <;> interval_cases b <;> interval_cases c <;> simp [Finset.sum_range_succ,cf,mo,md,Q,s,P] <;> field_simp <;> ring
lemma tint {s : ℝ} (h : 0<s) (k : ℕ) : HI (volume.restrict (Set.Ioi 0)) (fun t => (t^2/(1+s*t^2))^k/√(1+s*t^2)^3) (ti s k) := by
  have d (t) (_ : t∈Set.Ici (0:ℝ)) : HasDerivAt (fun t => (t/√(1+s*t^2))^(2*k+1)/(2*k+1)) ((t^2/(1+s*t^2))^k/√(1+s*t^2)^3) t := by
    have p : 0<1+s*t^2 := by positivity
    have q := sqrt_pos.2 p
    --> q : 0 < √(1 + s * t ^ 2)
    have e := sq_sqrt p.le
    --> e : √(1 + s * t ^ 2) ^ 2 = 1 + s * t ^ 2
    refine ((((hasDerivAt_id' t).fun_div ((((hasDerivAt_pow 2 t).const_mul s).const_add 1).sqrt p.ne') q.ne').fun_pow _).div_const _).congr_deriv ?_
    --> ⊢ ↑(2 * k + 1) * (t / √(1 + s * t ^ 2)) ^ (2 * k + 1 - 1) * ((1 * √(1 + s * t ^ 2) - t * (s * (↑2 * t ^ (2 - 1)) / (2 * √(1 + s * t ^ 2)))) / √(1 + s * t ^ 2) ^ 2) / (2 * ↑k + 1) = (t ^ 2 / (1 + s * t ^ 2)) ^ k / √(1 + s * t ^ 2) ^ 3
    rw [Nat.add_sub_cancel,pow_mul,div_pow t]
    --> ⊢ ↑(2 * k + 1) * (t ^ 2 / √(1 + s * t ^ 2) ^ 2) ^ k * … / (2 * ↑k + 1) = …
    generalize √(1+s*t^2)=w at *
    --> w : ℝ;  q : 0 < w;  e : w ^ 2 = 1 + s * t ^ 2
    --> ⊢ ↑(2 * k + 1) * (t ^ 2 / w ^ 2) ^ k * ((1 * w - t * (s * (↑2 * t ^ (2 - 1)) / (2 * w))) / w ^ 2) / (2 * ↑k + 1) = (t ^ 2 / (1 + s * t ^ 2)) ^ k / w ^ 3
    rw [←e]; push_cast; generalize (t^2/w^2)^k=z
    --> z : ℝ
    --> ⊢ (2 * ↑k + 1) * z * ((1 * w - t * (s * (2 * t ^ 1) / (2 * w))) / w ^ 2) / (2 * ↑k + 1) = z / w ^ 3
    field_simp; rw [e]; /-> ⊢ z * (1 + s * t ^ 2 - t ^ 2 * s) = z -/ ring
  have T : Tendsto (fun t => t/√(1+s*t^2)) atTop (𝓝 (1/√s)) := by
    have := (((tendsto_inv_atTop_zero (𝕜:=ℝ)).pow 2).add_const s).sqrt.inv₀ (by positivity)
    --> this : Tendsto (fun x => (√(x⁻¹ ^ 2 + s))⁻¹) atTop (𝓝 (√(0 ^ 2 + s))⁻¹)
    rw [zero_pow two_ne_zero,zero_add,←one_div] at this
    --> this : Tendsto (fun x => (√(x⁻¹ ^ 2 + s))⁻¹) atTop (𝓝 (1 / √s))
    refine this.congr' ?_
    --> ⊢ (fun x => (√(x⁻¹ ^ 2 + s))⁻¹) =ᶠ[atTop] fun t => t / √(1 + s * t ^ 2)
    filter_upwards [eventually_gt_atTop 0] with t p
    --> t : ℝ;  p : 0 < t  ⊢ (√(t⁻¹ ^ 2 + s))⁻¹ = t / √(1 + s * t ^ 2)
    rw [show t⁻¹^2+s=(1+s*t^2)/t^2 by field_simp,sqrt_div (by positivity),sqrt_sq p.le,inv_div]
  have U := (T.pow (2*k+1)).div_const (2*k+1:ℝ)
  --> U : Tendsto (fun a => (a / √(1 + s * a ^ 2)) ^ (2 * k + 1) / (2 * ↑k + 1)) atTop (𝓝 ((1 / √s) ^ (2 * k + 1) / (2 * ↑k + 1)))
  exact ⟨integrableOn_Ioi_deriv_of_nonneg' d (fun _ _ => by positivity) U,by rw [integral_Ioi_of_hasDerivAt_of_nonneg' d (fun _ _ => by positivity) U]; /-> ⊢ (1 / √s) ^ (2 * k + 1) / (2 * ↑k + 1) - (0 / √(1 + s * 0 ^ 2)) ^ (2 * k + 1) / (2 * ↑k + 1) = ti s k -/ simp [ti]⟩
lemma subo {f r : X → ℝ} {I : ℝ → ℝ} {v} (c : Continuous f) (d : Continuous r) (p : ∀ᵐ x, 0<r x) (b : HI (volume.restrict (Set.Ioi 0)) I v) (a : ∀ t, HI volume (fun x => f x^2*exp (-r x^2*t^2)) (I t)) : HI volume (fun x => f x^2/r x) (2/√π*v) := by
  have J : Integrable (Function.uncurry fun (t:ℝ) x => f x^2*exp (-r x^2*t^2)) ((volume.restrict (Set.Ioi 0)).prod volume) := by
    refine (integrable_prod_iff (Measurable.aestronglyMeasurable (by fun_prop))).2 ⟨ae_of_all _ fun t => (a t).1,b.1.congr (ae_of_all _ fun t => ?_)⟩
    --> t : ℝ
    --> ⊢ I t = (fun x => ∫ (y : X), ‖Function.uncurry (fun t x => f x ^ 2 * rexp (-r x ^ 2 * t ^ 2)) (x, y)‖) t
    rw [←(a t).2]; /-> ⊢ ∫ (x : X), (fun x => f x ^ 2 * rexp (-r x ^ 2 * t ^ 2)) x = … -/ simp
  have e := integral_integral_swap J
  --> e : ∫ (x : ℝ) in Set.Ioi 0, ∫ (y : X), f y ^ 2 * rexp (-r y ^ 2 * x ^ 2) = ∫ (y : X), ∫ (x : ℝ) in Set.Ioi 0, f y ^ 2 * rexp (-r y ^ 2 * x ^ 2)
  simp only [(a _).2,b.2] at e
  --> e : v = ∫ (y : X), ∫ (x : ℝ) in Set.Ioi 0, f y ^ 2 * rexp (-r y ^ 2 * x ^ 2)
  have H := HI.mul ⟨J.integral_prod_right,e.symm⟩ (2/√π)
  --> H : HI volume (fun x => 2 / √π * ∫ (x_1 : ℝ) in Set.Ioi 0, Function.uncurry (fun t x => f x ^ 2 * rexp (-r x ^ 2 * t ^ 2)) (x_1, x)) (2 / √π * v)
  have E : ∀ᵐ x, 2/√π*(∫ t in Set.Ioi 0, f x^2*exp (-r x^2*t^2))=f x^2/r x := by
    filter_upwards [p] with x p
    --> x : X;  p : 0 < r x
    rw [integral_const_mul,integral_gaussian_Ioi,sqrt_div pi_pos.le,sqrt_sq p.le]; /-> ⊢ 2 / √π * (f x ^ 2 * (√π / r x / 2)) = f x ^ 2 / r x -/ field_simp
  exact ⟨H.1.congr E,(integral_congr_ae E).symm.trans H.2⟩
def tm (w t : ℕ) (x : X) := ∏ k : Fin 3, ∏ i : Fin 3, oo (nn w t i k) (aa w t i) (yy x k i)
def tu (w t : ℕ) (i k : Fin 3) (d : ℕ) (x : X) := ∏ l : Fin 3, ∏ j : Fin 3, oo (if j=i ∧ l=k then d else nn w t j l) (aa w t j) (yy x l j)
def ps (w : ℕ) (x : X) := ∑ t∈range (8*size), cc w t*tm w t x
lemma psc (w) : ContDiff ℝ (⊤:ℕ∞) (ps w) := by
  have this (k i) : ContDiff ℝ (⊤:ℕ∞) fun x => yy x k i := (co i k).contDiff.sub contDiff_const
  exact ContDiff.sum fun t _ => contDiff_const.mul (contDiff_prod fun k _ => contDiff_prod fun i _ => ((this k i).pow _).mul (contDiff_const.mul ((this k i).pow 2)).exp)
lemma ppp (w t u i) : 0<pp w t u i := by unfold pp aa; /-> ⊢ 0 < |ex w (t / 8) (slot (t % 8) i)| + 1e-2 + (|ex w (u / 8) (slot (u % 8) i)| + 1e-2) -/ positivity
lemma nn1 (w t i k) : nn w t i k≤1 := by unfold nn; /-> ⊢ (if w = 1 ∧ k < 2 ∧ slot (t % 8) i = 1 + (k + t % 8 / 4) % 2 then 1 else 0) ≤ 1 -/ split_ifs <;> simp
lemma mm2 (w t u i k) : mm w t u i k≤2 := add_le_add (nn1 ..) (nn1 ..)
lemma oom (n m p q y) : oo (n+m) (p+q) y=oo n p y*oo m q y := by simp only [oo,neg_add,add_mul,exp_add]; ring
lemma ovi (w t u i k a b) (h : a+b≤4) : HI volume (fun x => tu w t i k a x*tu w u i k b x) (ov w t u i k (a+b)) := by
  refine ((HI.pi fun l => HI.pi fun j => ooi (n:=if j=i ∧ l=k then a+b else mm w t u j l) (ppp w t u j) (by have := mm2 w t u j l; split_ifs <;> omega)).mp ymp).cg (fun x => ?_) ?_
  --> x : X
  --> ⊢ ∏ i_1, ∏ i_2, oo (if i_2 = i ∧ i_1 = k then a + b else mm w t u ↑i_2 ↑i_1) (pp w t u ↑i_2) (yy x i_1 i_2) = tu w t i k a x * tu w u i k b x
  · simp only [tu,←Finset.prod_mul_distrib,←oom,ite_add_ite,mm,pp]
  --> ⊢ ∏ i_1, ∏ i_2, zz (pp w t u ↑i_2) * mo (if i_2 = i ∧ i_1 = k then a + b else mm w t u ↑i_2 ↑i_1) (pp w t u ↑i_2) = ov w t u (↑i) (↑k) (a + b)
  · simp only [ov,Finset.prod_range,Fin.val_inj]
lemma tue (w t) (i k : Fin 3) (d x) : tu w t i k (nn w t i k+d) x=tm w t x*yy x k i^d := by
  have this (n p y) : oo (n+d) p y=oo n p y*y^d := by unfold oo; /-> ⊢ y ^ (n + d) * rexp (-p * y ^ 2) = y ^ n * rexp (-p * y ^ 2) * y ^ d -/ ring
  fin_cases i <;> fin_cases k <;> simp [tu,tm,Fin.prod_univ_three,this] <;> ring
lemma pair {w} {g : X → ℝ} {v : ℕ → ℕ → ℝ} (h : ∀ t u, HI volume (fun x => tm w t x*tm w u x*g x) (v t u)) : HI volume (fun x => ps w x^2*g x) (∑ t∈range (8*size), ∑ u∈range (8*size), cc w t*cc w u*v t u) := by
  refine (HI.sum _ fun t _ => HI.sum _ fun u _ => (h t u).mul _).cg (fun x => ?_) rfl
  --> x : X
  --> ⊢ ∑ i ∈ range (8 * size), ∑ i_1 ∈ range (8 * size), cc w i * cc w i_1 * (tm w i x * tm w i_1 x * g x) = ps w x ^ 2 * g x
  rw [ps,sq,Finset.sum_mul_sum]; simp only [Finset.sum_mul]; congr! 2; /-> a✝¹ : x✝¹ ∈ range (8 * size);  a✝ : x✝ ∈ range (8 * size)  ⊢ cc w x✝¹ * cc w x✝ * (tm w x✝¹ x * tm w x✝ x * g x) = cc w x✝¹ * tm w x✝¹ x * (cc w x✝ * tm w x✝ x) * g x -/ ring
lemma momi (w) (i k : Fin 3) (d) (h : d≤2) : HI volume (fun x => ps w x^2*yy x k i^d) (mom w i k d) :=
  pair fun t u => (ovi w t u i k (nn w t i k+0) (nn w u i k+d) (by linarith [nn1 w t i k,nn1 w u i k])).cg (fun x => by rw [tue,tue]; ring) (by simp [mm,add_assoc])
lemma kini (w) (i k : Fin 3) : HI volume (fun x => dd (ps w) i k x^2) (kin w i k) := by
  have D (x) : dd (ps w) i k x=∑ t∈range (8*size), ∑ a∈range 2, dc w t i k a*tu w t i k (nn w t i k+2*a-1) x := by
    have := lineD ((psc w).differentiable (by simp)) x i k 0
    --> this : HasDerivAt (fun t => ps w (x + t • ev i k)) (dd (ps w) i k (x + 0 • ev i k)) 0
    rw [zero_smul,add_zero] at this
    --> this : HasDerivAt (fun t => ps w (x + t • ev i k)) (dd (ps w) i k x) 0
    refine this.unique (HasDerivAt.fun_sum fun t _ => ?_)
    --> t : ℕ;  x✝ : t ∈ range (8 * size)
    --> ⊢ HasDerivAt (fun t_1 => cc w t * tm w t (x + t_1 • ev i k)) (∑ a ∈ range 2, …) 0
    have Y (s : ℝ) (l j) : yy (x+s•ev i k) l j=if j=i ∧ l=k then yy x l j+s else yy x l j := by
      by_cases a : j=i <;> by_cases b : l=k <;> simp [yy,ev,a,b]; /-> a : j = i;  b : l = k  ⊢ (x i).ofLp k + s - (ax zA).ofLp k = (x i).ofLp k - (ax zA).ofLp k + s -/ ring
    let R := ∏ l : Fin 3, ∏ j : Fin 3, if j=i ∧ l=k then 1 else oo (nn w t j l) (aa w t j) (yy x l j)
    have A (s : ℝ) : tm w t (x+s•ev i k)=R*oo (nn w t i k) (aa w t i) (yy x k i+s) := by
      simp only [tm,Y,R,Fin.prod_univ_three]; fin_cases i <;> fin_cases k <;> simp <;> ring
    have B (d) : tu w t i k d x=R*oo d (aa w t i) (yy x k i) := by
      simp only [tu,R,Fin.prod_univ_three]; fin_cases i <;> fin_cases k <;> simp <;> ring
    simp only [A,B]
    --> ⊢ HasDerivAt (fun t_1 => cc w t * (R * oo (nn w t ↑i ↑k) (aa w t ↑i) (yy x k i + t_1))) (∑ x_1 ∈ range 2, dc w t (↑i) (↑k) x_1 * (R * oo (nn w t ↑i ↑k + 2 * x_1 - 1) (aa w t ↑i) (yy x k i))) 0
    refine ((((ood _ _ _).comp_const_add (yy x k i) 0).const_mul R).const_mul _).congr_deriv ?_
    --> ⊢ cc w t * (R * (↑(nn w t ↑i ↑k) * oo (nn w t ↑i ↑k - 1) (aa w t ↑i) (yy x k i + 0) + -2 * aa w t ↑i * oo (nn w t ↑i ↑k + 1) (aa w t ↑i) (yy x k i + 0))) = ∑ x_1 ∈ range 2, …
    simp [Finset.sum_range_succ,dc]; /-> ⊢ cc w t * (R * (↑(nn w t ↑i ↑k) * oo (nn w t ↑i ↑k - 1) (aa w t ↑i) (yy x k i) + -(2 * aa w t ↑i * oo (nn w t ↑i ↑k + 1) (aa w t ↑i) (yy x k i)))) = cc w t * ↑(nn w t ↑i ↑k) * (R * oo (nn w t ↑i ↑k - 1) (aa w t ↑i) (yy x k i)) + -(cc w t * (2 * aa w t ↑i) * (R * oo (nn w t ↑i ↑k + 1) (aa w t ↑i) (yy x k i))) -/ ring
  refine (HI.sum (range (8*size)) fun t _ => HI.sum (range (8*size)) fun u _ => HI.sum (range 2) fun a A => HI.sum (range 2) fun b B => (ovi w t u i k (nn w t i k+2*a-1) (nn w u i k+2*b-1) (by have := nn1 w t i k; have := nn1 w u i k; simp at A B; omega)).mul (dc w t i k a*dc w u i k b)).cg (fun x => ?_) rfl
  --> x : X
  --> ⊢ ∑ i_1 ∈ range (8 * size), ∑ i_2 ∈ range (8 * size), ∑ i_3 ∈ range 2, ∑ i_4 ∈ range 2, dc w i_1 (↑i) (↑k) i_3 * dc w i_2 (↑i) (↑k) i_4 * (tu w i_1 i k (nn w i_1 ↑i ↑k + 2 * i_3 - 1) x * tu w i_2 i k (nn w i_2 ↑i ↑k + 2 * i_4 - 1) x) = dd (ps w) i k x ^ 2
  simp only [D,sq,Finset.sum_mul_sum]; congr! 4; /-> a✝³ : x✝³ ∈ range (8 * size);  a✝² : x✝² ∈ range (8 * size);  a✝¹ : x✝¹ ∈ range 2;  a✝ : x✝ ∈ range 2  ⊢ dc w x✝³ (↑i) (↑k) x✝¹ * dc w x✝² (↑i) (↑k) x✝ * (tu w x✝³ i k (nn w x✝³ ↑i ↑k + 2 * x✝¹ - 1) x * tu w x✝² i k (nn w x✝² ↑i ↑k + 2 * x✝ - 1) x) = dc w x✝³ (↑i) (↑k) x✝¹ * tu w x✝³ i k (nn w x✝³ ↑i ↑k + 2 * x✝¹ - 1) x * (dc w x✝² (↑i) (↑k) x✝ * tu w x✝² i k (nn w x✝² ↑i ↑k + 2 * x✝ - 1) x) -/ ring
lemma coui (w) (i : Fin 3) (e : ℝ) : HI volume (fun x => ps w x^2/‖x i-ax zA-e•(x (i+1)-ax zA)‖) (cou w i (i+1:Fin 3) (i+2:Fin 3) e) := by
  have R (A B C T : ℕ → ℝ) : ∑ a∈Finset.range 3, A a*∑ b∈Finset.range 3, B b*∑ c∈Finset.range 3, C c*T (a+b+c)=∑ a∈Finset.range 3, ∑ b∈Finset.range 3, ∑ c∈Finset.range 3, A a*B b*C c*T (a+b+c) := by simp only [Finset.mul_sum,mul_assoc]
  simp only [cou,R]
  --> ⊢ HI volume … (2 / √π * ∑ x ∈ range (8 * size), ∑ x_1 ∈ range (8 * size), cc w x * cc w x_1 * ∑ a ∈ range 3, ∑ b ∈ range 3, ∑ c ∈ range 3, cg w x x_1 (↑i) (↑(i + 1)) (↑(i + 2)) e 0 a * cg w x x_1 (↑i) (↑(i + 1)) (↑(i + 2)) e 1 b * cg w x x_1 (↑i) (↑(i + 1)) (↑(i + 2)) e 2 c * ti (1 / pp w x x_1 ↑i + e ^ 2 / pp w x x_1 ↑(i + 1)) (a + b + c))
  refine subo (psc w).continuous (by fun_prop) ?_ (HI.sum _ fun t _ => HI.sum _ fun u _ => (HI.sum _ fun a _ => HI.sum _ fun b _ => HI.sum _ fun c _ => (tint (by have := ppp w t u i; have := ppp w t u (i+1:Fin 3); positivity) _).mul _).mul _) fun s => pair fun t u => ?_
  --> ⊢ ∀ᵐ (x : X), 0 < ‖x i - ax zA - e • (x (i + 1) - ax zA)‖
  · filter_upwards [aeL (co i 0-e•co (i+1) 0) (ev i 0) (by simp [ev])] with x h
    --> x : X;  h : (co i 0 - e • co (i + 1) 0) x ≠ 0
    exact norm_pos_iff.2 fun q => h (by simpa [ax] using congrArg (fun y : Space => y 0) q)
  --> s : ℝ;  t u : ℕ
  --> ⊢ HI volume (fun x => tm w t x * tm w u x * rexp (-… ^ 2 * s ^ 2)) (∑ i_1 ∈ range 3, ∑ i_2 ∈ range 3, ∑ i_3 ∈ range 3, cg w t u (↑i) (↑(i + 1)) (↑(i + 2)) e 0 i_1 * cg w t u (↑i) (↑(i + 1)) (↑(i + 2)) e 1 i_2 * cg w t u (↑i) (↑(i + 1)) (↑(i + 2)) e 2 i_3 * ((s ^ 2 / (1 + (1 / pp w t u ↑i + e ^ 2 / pp w t u ↑(i + 1)) * s ^ 2)) ^ (i_1 + i_2 + i_3) / √(1 + (1 / pp w t u ↑i + e ^ 2 / pp w t u ↑(i + 1)) * s ^ 2) ^ 3))
  have m : MeasurePreserving fun (y : Fin 3 → ℝ) j => y (i+j) := (volume_measurePreserving_piCongrLeft (fun _ => ℝ) (Equiv.addLeft i)).symm
  refine ((HI.pi fun k => (coup (mm2 w t u i k) (mm2 w t u (i+1:Fin 3) k) (mm2 w t u (i+2:Fin 3) k) (ppp w t u i) (ppp w t u (i+1:Fin 3)) (ppp w t u (i+2:Fin 3)) e s).mp m).mp ymp).cg (fun x => ?_) ?_
  --> x : X
  --> ⊢ ∏ i_1, oo (mm w t u ↑i ↑i_1) (pp w t u ↑i) (yy x i_1 (i + 0)) * oo (mm w t u ↑(i + 1) ↑i_1) (pp w t u ↑(i + 1)) (yy x i_1 (i + 1)) * oo (mm w t u ↑(i + 2) ↑i_1) (pp w t u ↑(i + 2)) (yy x i_1 (i + 2)) * rexp (-s ^ 2 * (yy x i_1 (i + 0) - e * yy x i_1 (i + 1)) ^ 2) = …
  · rw [Finset.prod_mul_distrib,←exp_sum]; congr 1
    --> ⊢ ∏ x_1, oo (mm w t u ↑i ↑x_1) (pp w t u ↑i) (yy x x_1 (i + 0)) * oo (mm w t u ↑(i + 1) ↑x_1) (pp w t u ↑(i + 1)) (yy x x_1 (i + 1)) * oo (mm w t u ↑(i + 2) ↑x_1) (pp w t u ↑(i + 2)) (yy x x_1 (i + 2)) = tm w t x * tm w u x
    · rw [tm,tm,←Finset.prod_mul_distrib]; congr! 1
      --> a✝ : x✝ ∈ Finset.univ
      --> ⊢ oo (mm w t u ↑i ↑x✝) (pp w t u ↑i) (yy x x✝ (i + 0)) * oo (mm w t u ↑(i + 1) ↑x✝) (pp w t u ↑(i + 1)) (yy x x✝ (i + 1)) * oo (mm w t u ↑(i + 2) ↑x✝) (pp w t u ↑(i + 2)) (yy x x✝ (i + 2)) = (∏ i, oo (nn w t ↑i ↑x✝) (aa w t ↑i) (yy x x✝ i)) * ∏ i, oo (nn w u ↑i ↑x✝) (aa w u ↑i) (yy x x✝ i)
      simp only [mm,pp,oom,Fin.prod_univ_three]; fin_cases i <;> simp <;> ring
    --> ⊢ rexp (∑ x_1, -s ^ 2 * (yy x x_1 (i + 0) - e * yy x x_1 (i + 1)) ^ 2) = …
    · rw [nsq]; simp [Fin.sum_univ_three,yy]; ring
  · simp only [←cg.eq_1]
    generalize s^2/(1+(1/pp w t u i+e^2/pp w t u (i+1:Fin 3))*s^2)=a
    --> a : ℝ
    --> ⊢ ∏ x, (∑ x_1 ∈ range 3, cg w t u (↑i) (↑(i + 1)) (↑(i + 2)) e (↑x) x_1 * a ^ x_1) / … = ∑ i_1 ∈ range 3, ∑ i_2 ∈ range 3, ∑ i_3 ∈ range 3, cg w t u (↑i) (↑(i + 1)) (↑(i + 2)) e 0 i_1 * cg w t u (↑i) (↑(i + 1)) (↑(i + 2)) e 1 i_2 * cg w t u (↑i) (↑(i + 1)) (↑(i + 2)) e 2 i_3 * (a ^ (i_1 + i_2 + i_3) / √(1 + (1 / pp w t u ↑i + e ^ 2 / pp w t u ↑(i + 1)) * s ^ 2) ^ 3)
    generalize √(1+(1/pp w t u i+e^2/pp w t u (i+1:Fin 3))*s^2)=b
    --> b : ℝ
    --> ⊢ ∏ x, … / b = ∑ i_1 ∈ range 3, ∑ i_2 ∈ range 3, ∑ i_3 ∈ range 3, … * (a ^ (i_1 + i_2 + i_3) / b ^ 3)
    simp only [Fin.prod_univ_three,Finset.sum_range_succ,Finset.sum_range_zero,Fin.val_zero,Fin.val_one,Fin.val_two]; ring
end
noncomputable section
open MeasureTheory Real Filter Topology Numerics
open Finset (range)
set_option maxHeartbeats 2000000
def ga (w m i : ℕ) (y : Space) := exp (-(|ex w m i|+0.01)*‖y-ax zA‖^2)
def ph (w m : ℕ) (a b c : Space) := (2-(w:ℝ))*amp w m*ga w m 0 a*ga w m 1 b*ga w m 2 c*(b 0*c 1-b 1*c 0)^w
def PH (w a b c) := ∑ m∈range size, ph w m a b c
lemma pse {w} (h : w≤1) (x) : ps w x=PH w (x 0) (x 2) (x 1)+PH w (x 2) (x 0) (x 1)-PH w (x 1) (x 2) (x 0)-PH w (x 2) (x 1) (x 0) := by
  have T (t) : tm w t x=∏ i : Fin 3, (∏ k : Fin 3, yy x k i^nn w t i k)*ga w (t/8) (slot (t%8) i) (x i) := by
    rw [tm,Finset.prod_comm]; congr! 1
    --> x✝ : Fin 3;  a✝ : x✝ ∈ Finset.univ
    --> ⊢ ∏ x_1, oo (nn w t ↑x✝ ↑x_1) (aa w t ↑x✝) (yy x x_1 x✝) = (∏ k, yy x k x✝ ^ nn w t ↑x✝ ↑k) * ga w (t / 8) (slot (t % 8) ↑x✝) (x x✝)
    simp only [oo,Finset.prod_mul_distrib,←exp_sum,ga]; congr 2
    --> ⊢ ∑ x_1, -aa w t ↑x✝ * yy x x_1 x✝ ^ 2 = -(|ex w (t / 8) (slot (t % 8) ↑x✝)| + 1e-2) * ‖x x✝ - ax zA‖ ^ 2
    simp only [nsq,Fin.sum_univ_three,aa,yy]; /-> ⊢ … * (x x✝ - ax zA).ofLp 0 ^ 2 + -(|ex w (t / 8) (slot (t % 8) ↑x✝)| + 1e-2) * (x x✝ - ax zA).ofLp 1 ^ 2 + -(|ex w (t / 8) (slot (t % 8) ↑x✝)| + 1e-2) * (x x✝ - ax zA).ofLp 2 ^ 2 = -(|ex w (t / 8) (slot (t % 8) ↑x✝)| + 1e-2) * ((x x✝ - ax zA).ofLp 0 ^ 2 + (x x✝ - ax zA).ofLp 1 ^ 2 + (x x✝ - ax zA).ofLp 2 ^ 2) -/ ring
  unfold ps PH; generalize size=M
  --> M : ℕ
  --> ⊢ ∑ t ∈ range (8 * M), cc w t * tm w t x = ∑ m ∈ range M, ph w m (x 0) (x 2) (x 1) + ∑ m ∈ range M, ph w m (x 2) (x 0) (x 1) - ∑ m ∈ range M, ph w m (x 1) (x 2) (x 0) - ∑ m ∈ range M, ph w m (x 2) (x 1) (x 0)
  induction M with
  --> ⊢ ∑ t ∈ range (8 * 0), cc w t * tm w t x = ∑ m ∈ range 0, ph w m (x 0) (x 2) (x 1) + ∑ m ∈ range 0, ph w m (x 2) (x 0) (x 1) - ∑ m ∈ range 0, ph w m (x 1) (x 2) (x 0) - ∑ m ∈ range 0, ph w m (x 2) (x 1) (x 0)
  | zero => simp
  | succ M ih =>
    --> ih : ∑ t ∈ range (8 * M), cc w t * tm w t x = ∑ m ∈ range M, ph w m (x 0) (x 2) (x 1) + ∑ m ∈ range M, ph w m (x 2) (x 0) (x 1) - ∑ m ∈ range M, ph w m (x 1) (x 2) (x 0) - ∑ m ∈ range M, ph w m (x 2) (x 1) (x 0)
    --> ⊢ ∑ t ∈ range (8 * (M + 1)), cc w t * tm w t x = ∑ m ∈ range (M + 1), ph w m (x 0) (x 2) (x 1) + ∑ m ∈ range (M + 1), ph w m (x 2) (x 0) (x 1) - ∑ m ∈ range (M + 1), ph w m (x 1) (x 2) (x 0) - ∑ m ∈ range (M + 1), ph w m (x 2) (x 1) (x 0)
    rw [Nat.mul_succ,Finset.sum_range_add,ih]
    --> ⊢ ∑ m ∈ range M, ph w m (x 0) (x 2) (x 1) + ∑ m ∈ range M, ph w m (x 2) (x 0) (x 1) - ∑ m ∈ range M, ph w m (x 1) (x 2) (x 0) - ∑ m ∈ range M, ph w m (x 2) (x 1) (x 0) + ∑ x_1 ∈ range 8, cc w (8 * M + x_1) * tm w (8 * M + x_1) x = …
    simp only [T,cc,nn,Nat.mul_add_mod,Nat.mul_add_div (show 8>0 by decide)]
    --> ⊢ … + ∑ x_1 ∈ range 8, amp w (M + x_1 / 8) * (-1) ^ (x_1 % 8 + w * (x_1 % 8 / 4)) * ∏ x_2, (∏ x_3, yy x x_3 x_2 ^ if w = 1 ∧ ↑x_3 < 2 ∧ slot (x_1 % 8) ↑x_2 = 1 + (↑x_3 + x_1 % 8 / 4) % 2 then 1 else 0) * ga w (M + x_1 / 8) (slot (x_1 % 8) ↑x_2) (x x_2) = …
    simp only [Finset.sum_range_succ,Fin.prod_univ_three]
    simp only [ph]
    interval_cases w <;> simp [slot,yy,ax] <;> ring
lemma psa {w} (h : w≤1) : (SS ((-1)^w)).Allowed (ps w) := by
  have G {u} (U : Iso u) (m i y) : ga w m i (u y)=ga w m i y := by rw [ga,ga,←U.n (y-_),U.l.map_sub,U.z]
  have R (t a b c) : PH w (rotateAboutZ t a) (rotateAboutZ t b) (rotateAboutZ t c)=PH w a b c := by
    simp only [PH,ph,G (isoR t)]; congr! 3
    --> a✝ : x✝ ∈ range size
    --> ⊢ (rotateAboutZ t b).ofLp 0 * (rotateAboutZ t c).ofLp 1 - (rotateAboutZ t b).ofLp 1 * (rotateAboutZ t c).ofLp 0 = b.ofLp 0 * c.ofLp 1 - b.ofLp 1 * c.ofLp 0
    simp [rotateAboutZ]; /-> ⊢ (cos t * b.ofLp 0 - sin t * b.ofLp 1) * (sin t * c.ofLp 0 + cos t * c.ofLp 1) - (sin t * b.ofLp 0 + cos t * b.ofLp 1) * (cos t * c.ofLp 0 - sin t * c.ofLp 1) = … -/ linear_combination (b 0*c 1-b 1*c 0)*sin_sq_add_cos_sq t
  have F (a b c) : PH w (fl a) (fl b) (fl c)=(-1)^w*PH w a b c := by
    simp only [PH,ph,G isoF,Finset.mul_sum]; congr! 1
    --> a✝ : x✝ ∈ range size
    --> ⊢ (2 - ↑w) * amp w x✝ * ga w x✝ 0 a * ga w x✝ 1 b * ga w x✝ 2 c * ((fl b).ofLp 0 * (fl c).ofLp 1 - (fl b).ofLp 1 * (fl c).ofLp 0) ^ w = (-1) ^ w * ((2 - ↑w) * amp w x✝ * ga w x✝ 0 a * ga w x✝ 1 b * ga w x✝ 2 c * (b.ofLp 0 * c.ofLp 1 - b.ofLp 1 * c.ofLp 0) ^ w)
    interval_cases w <;> simp [fl]; /-> h : 1 ≤ 1;  G : ∀ {u : Space → Space}, Iso u → ∀ (m i : ℕ) (y : Space), ga 1 m i (u y) = ga 1 m i y;  R : ∀ (t : ℝ) (a b c : Space), PH 1 (rotateAboutZ t a) (rotateAboutZ t b) (rotateAboutZ t c) = PH 1 a b c  ⊢ (2 - 1) * amp 1 x✝ * ga 1 x✝ 0 a * ga 1 x✝ 1 b * ga 1 x✝ 2 c * (-(b.ofLp 0 * c.ofLp 1) + b.ofLp 1 * c.ofLp 0) = -((2 - 1) * amp 1 x✝ * ga 1 x✝ 0 a * ga 1 x✝ 1 b * ga 1 x✝ 2 c * …) -/ ring
  refine ⟨fun i j a b x => ?_,fun j a x => ?_,fun t x => ?_,fun x => ?_⟩
  --> i j : Fin 3;  a : i ≠ j;  b : ↑i < 2 ↔ ↑j < 2;  x : Fin 3 → Space
  --> ⊢ ps w (x ∘ ⇑(Equiv.swap i j)) = -ps w x
  · fin_cases i <;> fin_cases j <;> simp at a b <;> simp [pse h,Equiv.swap_apply_def] <;> ring
  --> j : Fin 3;  a : 2 ≤ ↑j;  x : Fin 3 → Space  ⊢ ps w x = ∑ i with ↑i < 2, ps w (x ∘ ⇑(Equiv.swap i j))
  · obtain rfl : j=2 := by omega
    --> ⊢ ps w x = ∑ i with ↑i < 2, ps w (x ∘ ⇑(Equiv.swap i 2))
    rw [Finset.sum_filter,Fin.sum_univ_three]; simp [pse h,Equiv.swap_apply_def]; /-> ⊢ PH w (x 0) (x 2) (x 1) + PH w (x 2) (x 0) (x 1) - PH w (x 1) (x 2) (x 0) - PH w (x 2) (x 1) (x 0) = PH w (x 2) (x 0) (x 1) + PH w (x 0) (x 2) (x 1) - PH w (x 1) (x 0) (x 2) - PH w (x 0) (x 1) (x 2) + (PH w (x 0) (x 1) (x 2) + PH w (x 1) (x 0) (x 2) - PH w (x 2) (x 1) (x 0) - PH w (x 1) (x 2) (x 0)) -/ ring
  --> t : ℝ;  x : Fin 3 → Space
  --> ⊢ ps w (rotateAboutZ t ∘ x) + ps w (rotateAboutZ (-t) ∘ x) = 2 * cos (↑0 * t) * ps w x
  · simp [pse h,R]; /-> ⊢ PH w (x 0) (x 2) (x 1) + PH w (x 2) (x 0) (x 1) - PH w (x 1) (x 2) (x 0) - PH w (x 2) (x 1) (x 0) + (PH w (x 0) (x 2) (x 1) + PH w (x 2) (x 0) (x 1) - PH w (x 1) (x 2) (x 0) - PH w (x 2) (x 1) (x 0)) = 2 * (PH w (x 0) (x 2) (x 1) + PH w (x 2) (x 0) (x 1) - PH w (x 1) (x 2) (x 0) - PH w (x 2) (x 1) (x 0)) -/ ring
  --> x : Fin 3 → Space  ⊢ ps w (fl ∘ x) = (-1) ^ w * ps w x
  · simp [pse h,F]; /-> ⊢ (-1) ^ w * PH w (x 0) (x 2) (x 1) + (-1) ^ w * PH w (x 2) (x 0) (x 1) - (-1) ^ w * PH w (x 1) (x 2) (x 0) - (-1) ^ w * PH w (x 2) (x 1) (x 0) = (-1) ^ w * (PH w (x 0) (x 2) (x 1) + PH w (x 2) (x 0) (x 1) - PH w (x 1) (x 2) (x 0) - PH w (x 2) (x 1) (x 0)) -/ ring
lemma upw {w B} (h : w≤1) (lo : ∀ f, (SS ((-1)^w)).IsState f → B≤(SS ((-1)^w)).energy f) (p : 0 < mom w 0 0 0) : (SS ((-1)^w)).groundEnergy≤ray w+nu := by
  have n : HI volume (fun x => ps w x^2) (mom w 0 0 0) := by simpa using momi w 0 0 0 (by simp)
  have M (i k) := momi w i k 2 le_rfl
  --> M : ∀ (i k : Fin 3), HI volume (fun x => ps w x ^ 2 * yy x k i ^ 2) (mom w (↑i) (↑k) 2)
  have V (i) := (((((coui w i 0).mul (-7)).add (coui w i 1)).add (n.mul (-1))).add ((((((M i 0).add (M i 1)).add (M i 2)).add ((momi w i 2 1 (by simp)).mul (-2.8))).add (n.mul 1.96)).mul (4/27))).cg (q:=fun x => ps w x^2*VV i x) (fun x => by
    --> i : Fin 3;  x : X
    --> ⊢ -7 * (ps w x ^ 2 / ‖x i - ax zA - 0 • (x (i + 1) - ax zA)‖) + ps w x ^ 2 / ‖x i - ax zA - 1 • (x (i + 1) - ax zA)‖ + -1 * ps w x ^ 2 + 4 / 27 * (ps w x ^ 2 * yy x 0 i ^ 2 + ps w x ^ 2 * yy x 1 i ^ 2 + ps w x ^ 2 * yy x 2 i ^ 2 + -2.8 * (ps w x ^ 2 * yy x 2 i ^ 1) + 1.96 * ps w x ^ 2) = ps w x ^ 2 * VV i x
    rw [VV,nsq]; simp [yy,ax,zA,zB]; ring) rfl
  --> V : ∀ (i : Fin 3), HI volume (fun x => ps w x ^ 2 * VV i x) (-7 * cou w (↑i) (↑(i + 1)) (↑(i + 2)) 0 + cou w (↑i) (↑(i + 1)) (↑(i + 2)) 1 + -1 * mom w 0 0 0 + 4 / 27 * (mom w (↑i) (↑0) 2 + mom w (↑i) (↑1) 2 + mom w (↑i) (↑2) 2 + -2.8 * mom w (↑i) (↑2) 1 + 1.96 * mom w 0 0 0))
  refine (upper lo (psc w) (psa h) n p (kini w) V).trans_eq ?_
  --> ⊢ (∑ i, ((∑ k, kin w ↑i ↑k) / 2 + (-7 * cou w (↑i) (↑(i + 1)) (↑(i + 2)) 0 + cou w (↑i) (↑(i + 1)) (↑(i + 2)) 1 + -1 * mom w 0 0 0 + 4 / 27 * (mom w (↑i) (↑0) 2 + mom w (↑i) (↑1) 2 + mom w (↑i) (↑2) 2 + -2.8 * mom w (↑i) (↑2) 1 + 1.96 * mom w 0 0 0)))) / mom w 0 0 0 + nu = ray w + nu
  simp only [Fin.sum_univ_three]; simp [ray,hh]; ring
theorem main : Facts → Claim (8.6398) ∧ ¬Claim (35.779) := by
  rintro ⟨a,b,c,d⟩
  --> a : 0 < mom 0 0 0 0;  b : 0 < mom 1 0 0 0;  c : ray 0 ≤ -50.1774;  d : ray 1 ≤ -34.2441 ∧ True
  have A := upw (w:=0) (by simp) (by rw [pow_zero]; exact lowP) a
  --> A : (SS ((-1) ^ 0)).groundEnergy ≤ ray 0 + nu
  have B := upw (w:=1) (by simp) (by rw [pow_one]; exact lowM) b
  --> B : (SS ((-1) ^ 1)).groundEnergy ≤ ray 1 + nu
  rw [pow_zero] at A; rw [pow_one] at B
  --> A : (SS 1).groundEnergy ≤ ray 0 + nu;  B : (SS (-1)).groundEnergy ≤ ray 1 + nu
  have N : nu≤5 := by
    have := tri (ax zA)
    --> this : 7 / 5 ≤ ‖ax zA - ax zA‖ + ‖ax zA - ax zB‖
    rw [sub_self,norm_zero] at this
    --> this : 7 / 5 ≤ 0 + ‖ax zA - ax zB‖
    change nuclearRepulsion [(7,ax zA),(1,ax zB)]≤5
    simp [nuclearRepulsion]; /-> ⊢ 7 / ‖ax zA - ax zB‖ ≤ 5 -/ rw [div_le_iff₀] <;> linarith
  have L {s B} (lo : ∀ f, (SS s).IsState f → B≤(SS s).energy f) (n : (SS s).groundEnergy<0) : B≤(SS s).groundEnergy := by
    refine le_csInf (Set.nonempty_iff_ne_empty.2 fun e => ?_) (Set.forall_mem_image.2 lo)
    --> e : (SS s).energy '' {ψ | (SS s).IsState ψ} = ∅  ⊢ False
    rw [Particles.groundEnergy,e] at n; /-> n : sInf ∅ < 0 -/ simp at n
  have C := L lowP (by linarith)
  --> C : 3 * e1 + nu ≤ (SS 1).groundEnergy
  have D := L lowM (by linarith)
  --> D : e0 - 16 + nu ≤ (SS (-1)).groundEnergy
  have Q : quantity=(SS (-1)).groundEnergy-(SS 1).groundEnergy := rfl
  simp only [Claim,Q,e0,e1,not_le] at C D ⊢
  --> C : 3 * (-23341 / 1000) + nu ≤ (SS 1).groundEnergy
  --> D : -15961 / 625 - 16 + nu ≤ (SS (-1)).groundEnergy
  --> ⊢ 8.6398 ≤ (SS (-1)).groundEnergy - (SS 1).groundEnergy ∧ (SS (-1)).groundEnergy - (SS 1).groundEnergy < 35.779
  constructor <;> linarith
end
```
